# Energy of the ion CH₆BeN⁺ (SMILES [BeH][CH2][NH3+]): bounds proved in Lean

## Problem

I want rigorous lower and upper bounds on the ground-state energy of the ion CH₆BeN⁺ (SMILES [BeH][CH2][NH3+]), in hartree. It has 22 electrons, whose total spin is free. The Hamiltonian is the nonrelativistic Coulomb one, with fixed point nuclei, and the energy includes their repulsion. The Lean file below gives their positions in bohr.

## Result

The exact value is between -136.7629 and -110.1854. The bounds differ by 19% of the size of the lower one.

## The claim in Lean 4

```lean
import Mathlib

open MeasureTheory

abbrev Space := EuclideanSpace ℝ (Fin 3)

/-- `N` quantum particles: their masses, their potential energy, and a condition on their wave function. -/
structure Particles (N : ℕ) where
  mass : Fin N → ℝ
  potential : (Fin N → Space) → ℝ
  Allowed : ((Fin N → Space) → ℝ) → Prop

def Particles.IsState {N : ℕ} (S : Particles N) (ψ : (Fin N → Space) → ℝ) : Prop :=
  ContDiff ℝ (⊤ : ℕ∞) ψ ∧ HasCompactSupport ψ ∧ S.Allowed ψ ∧ ∫ x, ψ x ^ 2 = 1

noncomputable def kinetic {N : ℕ} (mass : Fin N → ℝ) (ψ : (Fin N → Space) → ℝ)
    (x : Fin N → Space) : ℝ :=
  ∑ i, ∑ k, fderiv ℝ ψ x (Pi.single i (EuclideanSpace.single k 1)) ^ 2 / (2 * mass i)

noncomputable def Particles.energy {N : ℕ} (S : Particles N) (ψ : (Fin N → Space) → ℝ) : ℝ :=
  ∫ x, (kinetic S.mass ψ x + S.potential x * ψ x ^ 2)

noncomputable def Particles.groundEnergy {N : ℕ} (S : Particles N) : ℝ :=
  sInf (S.energy '' {ψ | S.IsState ψ})

/-- The Pauli principle for electrons, of which the first `up` have spin up and the rest spin down. -/
def Pauli {N : ℕ} (up : ℕ) (ψ : (Fin N → Space) → ℝ) : Prop :=
  ∀ i j : Fin N, i ≠ j → (i.val < up ↔ j.val < up) → ∀ x, ψ (x ∘ Equiv.swap i j) = -ψ x

/-- The Coulomb energy of electrons at `x`, among nuclei given as (charge, position). -/
noncomputable def coulomb {N : ℕ} (nuclei : List (ℝ × Space)) (x : Fin N → Space) : ℝ :=
  ∑ i, ((∑ j ∈ Finset.Iio i, 1 / ‖x i - x j‖) - (nuclei.map fun n => n.1 / ‖x i - n.2‖).sum)

/-- The Coulomb repulsion of the nuclei, with each pair counted once. -/
noncomputable def nuclearRepulsion : List (ℝ × Space) → ℝ
  | [] => 0
  | n :: rest => (rest.map fun m => n.1 * m.1 / ‖n.2 - m.2‖).sum + nuclearRepulsion rest

/-- `N` electrons, `up` of them with spin up, among fixed nuclei. -/
noncomputable def molecule (N up : ℕ) (nuclei : List (ℝ × Space)) : Particles N where
  mass _ := 1
  potential x := coulomb nuclei x + nuclearRepulsion nuclei
  Allowed := Pauli up

/-- The same particles, with a further condition on their wave function. -/
def Particles.restrict {N : ℕ} (S : Particles N) (P : ((Fin N → Space) → ℝ) → Prop) : Particles N :=
  { S with Allowed := fun ψ => S.Allowed ψ ∧ P ψ }

/-- The same particles, with `V` added to their potential energy. -/
def Particles.perturb {N : ℕ} (S : Particles N) (V : (Fin N → Space) → ℝ) : Particles N :=
  { S with potential := fun x => S.potential x + V x }

/-- The energy levels, by the min-max principle. They are counted from 0, with multiplicity. -/
noncomputable def Particles.level {N : ℕ} (S : Particles N) (k : ℕ) : ℝ :=
  sInf {E | ∃ ψ : Fin (k + 1) → (Fin N → Space) → ℝ, ∀ c : Fin (k + 1) → ℝ, ∑ a, c a ^ 2 = 1 →
    S.IsState (∑ a, c a • ψ a) ∧ S.energy (∑ a, c a • ψ a) ≤ E}

noncomputable def mean {N : ℕ} (f ψ : (Fin N → Space) → ℝ) : ℝ :=
  ∫ x, f x * ψ x ^ 2

/-- The value of `A` in the ground state, or its least value if there are several: the lower limit of
`A ψ` as the energy of `ψ` tends to the lowest. -/
noncomputable def Particles.groundValue {N : ℕ} (S : Particles N) (A : ((Fin N → Space) → ℝ) → ℝ) : ℝ :=
  sSup {a | ∃ ε > 0, ∀ ψ, S.IsState ψ → S.energy ψ ≤ S.groundEnergy + ε → a ≤ A ψ}

noncomputable def nuclei : List (ℝ × Space) :=
  [(4, !₂[-3.311, 0.528, 0]), (6, !₂[-0.418, -1.032, 0]), (7, !₂[1.985, 0.559, 0]),
   (1, !₂[-5.428, 1.818, 0]), (1, !₂[-0.261, -2.276, -1.656]), (1, !₂[-0.261, -2.276, 1.656]),
   (1, !₂[2.105, 1.716, 1.558]), (1, !₂[3.597, -0.533, 0]), (1, !₂[2.105, 1.716, -1.558])]

noncomputable def quantity : ℝ :=
  (molecule 22 11 nuclei).groundEnergy

def Claim (bound : ℝ) : Prop :=
  bound ≤ quantity
```

## Numerical facts

These assertions were checked in ball arithmetic. The proof assumes them, as the proposition `Facts` about exact real numbers, with their definitions in the namespace `Numerics`. A body of `...` stands for an array in the certificate.

```python
# Left out here: 63 repetitive lines, which define qm_gauss_derivative, qm_gauss_coefficient, qm_boys_down, qm_hermite_coulomb, qm_expansion, qm_product, qm_overlap, qm_slopes, qm_triple.

def ZZ(a: Nat) -> Real:
    return (real(4)) if a == 0 else (real(6)) if a == 1 else (real(7)) if a == 2 else (real(1)) if a == 3 else (real(1)) if a == 4 else (real(1)) if a == 5 else (real(1)) if a == 6 else (real(1)) if a == 7 else (real(1))
def XX(a: Nat, k: Nat) -> Real:
    return ((real(-3.311)) if k == 0 else (real(0.528)) if k == 1 else (real(0))) if a == 0 else ((real(-0.418)) if k == 0 else (real(-1.032)) if k == 1 else (real(0))) if a == 1 else ((real(1.985)) if k == 0 else (real(0.559)) if k == 1 else (real(0))) if a == 2 else ((real(-5.428)) if k == 0 else (real(1.818)) if k == 1 else (real(0))) if a == 3 else ((real(-0.261)) if k == 0 else (real(-2.276)) if k == 1 else (real(-1.656))) if a == 4 else ((real(-0.261)) if k == 0 else (real(-2.276)) if k == 1 else (real(1.656))) if a == 5 else ((real(2.105)) if k == 0 else (real(1.716)) if k == 1 else (real(1.558))) if a == 6 else ((real(3.597)) if k == 0 else (real(-0.533)) if k == 1 else (real(0))) if a == 7 else ((real(2.105)) if k == 0 else (real(1.716)) if k == 1 else (real(-1.558)))
EN = sum(ZZ(a)*ZZ(b)/sqrt(sum((XX(a,k)-XX(b,k))**2 for k in range(3))) for a in range(9) for b in range(a))

def mm() -> Nat: ...
def ex(i: Nat) -> Real: ...
def ce(i: Nat,k: Nat) -> Real: ...
def CC(i: Nat,k: Nat) -> Real: ...
def ov(i: Nat,j: Nat,k: Nat) -> Real:
    return qm_overlap(ex(i),ce(i,k),0,ex(j),ce(j,k),0)
@table(mm(),mm())
def SS(i: Nat,j: Nat) -> Real:
    return prod(ov(i,j,k) for k in range(3))
@table(mm(),mm())
def KK(i: Nat,j: Nat) -> Real:
    return prod(qm_product(ex(i),ce(i,k),0,ex(j),ce(j,k),0,0) for k in range(3))
@table(mm(),mm(),3)
def pc(i: Nat,j: Nat,k: Nat) -> Real:
    return (ex(i)*ce(i,k)+ex(j)*ce(j,k))/(ex(i)+ex(j))
def ki(i: Nat,j: Nat,k: Nat) -> Real:
    return prod(qm_slopes(ex(i),ce(i,l),0,ex(j),ce(j,l),0) if l==k else ov(i,j,l) for l in range(3))
def att(i: Nat,j: Nat,a: Nat) -> Real:
    return 2*pi/(ex(i)+ex(j))*(KK(i,j)*boys(0,(ex(i)+ex(j))*sum((pc(i,j,k)-XX(a,k))**2 for k in range(3))))
def eri(i: Nat,j: Nat,r: Nat,s: Nat) -> Real:
    p=ex(i)+ex(j)
    q=ex(r)+ex(s)
    return 2*pi**2*sqrt(pi/(p+q))/(p*q)*(KK(i,j)*KK(r,s)*boys(0,p*q/(p+q)*sum((pc(i,j,k)-pc(r,s,k))**2 for k in range(3))))
@table(11,11)
def WW(i: Nat,j: Nat) -> Real:
    return sum(CC(j,p)*sum(SS(p,q)*CC(i,q) for q in range(mm())) for p in range(mm()))-sum(WW(k,j)*WW(k,i)/WW(k,k) for k in range(i))
@table(11,mm())
def UU(i: Nat,p: Nat) -> Real:
    return (CC(i,p)-sum(WW(k,i)/sqrt(WW(k,k))*UU(k,p) for k in range(i)))/sqrt(WW(i,i))
@table(mm(),mm())
def DD(p: Nat,q: Nat) -> Real:
    return sum(UU(i,p)*UU(i,q) for i in range(11))
def wt(p: Nat,q: Nat,r: Nat,s: Nat) -> Real:
    return 4*DD(p,q)*DD(r,s)-2*DD(p,s)*DD(q,r)
def two(p: Nat,q: Nat) -> Real:
    return sum(wt(p,q,r,r)*eri(p,q,r,r)+sum((wt(p,q,r,s)+wt(p,q,s,r))*eri(p,q,r,s) for s in range(r)) for r in range(mm()))
assert all(0<ex(i) for i in range(mm()))
assert all(0<WW(i,i) for i in range(11))
EU = EN+sum((DD(p,q)+DD(p,q))*(sum(ki(p,q,k)/2 for k in range(3))-sum(ZZ(a)*att(p,q,a) for a in range(9))) for p in range(mm()) for q in range(mm()))+sum(two(p,p)+sum(2*two(p,q) for q in range(p)) for p in range(mm()))/2

def nn() -> Nat: ...
def Ri(i: Nat) -> Nat: ...
def tt(y: Nat,i: Nat) -> Real: ...
def om(y: Nat,i: Nat) -> Real: ...
def ff(y: Nat,l: Nat,k: Nat,i: Nat) -> Real: ...
def rd(i: Nat) -> Real:
    return Ri(i)/1000000000000
def hh(i: Nat) -> Real:
    return rd(i+1)-rd(i)
def cf(y: Nat,l: Nat,i: Nat) -> Real:
    return tt(y,i)*l*(real(l)+1)/2-om(y,i)
def gc(y: Nat,l: Nat,i: Nat) -> Real:
    return 2*(tt(y,i)*rd(i)**2/2-4*abs(cf(y,l,i))*hh(i)**2)/hh(i)
def sc(y: Nat,l: Nat,i: Nat) -> Real:
    return gc(y,l,i)*gc(y,l,i+1)/(gc(y,l,i)+gc(y,l,i+1)) if i+1<nn() else 0
def dg(y: Nat,l: Nat,i: Nat) -> Real:
    return cf(y,l,i)*hh(i)+sc(y,l,i)+(0 if i==0 else sc(y,l,i-1))
@table(6,3,4,nn())
def fh(y: Nat,l: Nat,k: Nat,i: Nat) -> Real:
    return ff(y,l,k,i)*hh(i)
assert all(0<rd(i) and rd(i)<rd(i+1) for i in range(nn()))
assert all(0<=tt(y,i) and 0<=cf(y,3,i) and all(0<gc(y,l,i) for l in range(3)) for y in range(6) for i in range(nn()))
assert all(psd(nn(),lambda i,j: (dg(y,l,i) if i==j else 0)+(-2*sc(y,l,i) if j==i+1 else 0)+sum(fh(y,l,k,i)*fh(y,l,k,j) for k in range(4))) for y in range(6) for l in range(3))

def ty(a: Nat) -> Nat: ...
def XI(a: Nat,k: Nat) -> Nat:
    return ((127761) if k == 0 else (131600) if k == 1 else (131072)) if a == 0 else ((130654) if k == 0 else (130040) if k == 1 else (131072)) if a == 1 else ((133057) if k == 0 else (131631) if k == 1 else (131072)) if a == 2 else ((125644) if k == 0 else (132890) if k == 1 else (131072)) if a == 3 else ((130811) if k == 0 else (128796) if k == 1 else (129416)) if a == 4 else ((130811) if k == 0 else (128796) if k == 1 else (132728)) if a == 5 else ((133177) if k == 0 else (132788) if k == 1 else (132630)) if a == 6 else ((134669) if k == 0 else (130539) if k == 1 else (131072)) if a == 7 else ((133177) if k == 0 else (132788) if k == 1 else (129514))
def GG(y: Nat,b: Nat,k: Nat) -> Nat: ...
def th(k: Nat) -> Nat: ...
def sqt(k: Nat) -> Nat: ...
def isq(n: Nat) -> Nat:
    s=sqt(n) if n<1000000 else 256*sqt(n//65536)+128
    return s if n<1000000 else ((s+n//s)//2+n//((s+n//s)//2))//2
def slo(n: Nat) -> Nat:
    s=isq(n)
    return s if s*s<=n else s-1 if (s-1)*(s-1)<=n else 0
def shi(n: Nat) -> Nat:
    s=isq(n)+1
    return s if n<s*s else n+1
def near(x: Nat,s: Nat,c: Nat) -> Nat:
    return max(x-c,c-(x+s))
def far(x: Nat,s: Nat,c: Nat) -> Nat:
    return max(x+s-c,c-x)
def rmin(y: Nat,k: Nat,b: Nat,n: Nat) -> Nat:
    return GG(y,b,k) if n==0 else min(GG(y,b+n,k),rmin(y,k,b,n-1))
def blo(s: Nat,x: Nat,y: Nat,z: Nat,a: Nat) -> Nat:
    return min(16000,(slo(near(x,s,XI(a,0))**2+near(y,s,XI(a,1))**2+near(z,s,XI(a,2))**2)-1)//5)
def bhi(s: Nat,x: Nat,y: Nat,z: Nat,a: Nat) -> Nat:
    return min(16000,(shi(far(x,s,XI(a,0))**2+far(y,s,XI(a,1))**2+far(z,s,XI(a,2))**2)-1)//5)
def leaf(o: Nat,n: Nat,s: Nat,x: Nat,y: Nat,z: Nat) -> Nat:
    @table(9)
    def lo(a: Nat) -> Nat:
        return blo(s,x,y,z,a)
    @table(9)
    def hi(a: Nat) -> Nat:
        return bhi(s,x,y,z,a)
    return sum(1 if th(o+k)<=sum(rmin(ty(a),o+k,lo(a),hi(a)-lo(a)) for a in range(9)) else 0 for k in range(n))
def bad(o: Nat,n: Nat,d: Nat,x: Nat,y: Nat,z: Nat) -> Nat:
    return 0 if 0<leaf(o,n,2**d,x,y,z) else 1 if d==0 else sum(bad(o,n,d-1,x+i*2**(d-1),y+j*2**(d-1),z+k*2**(d-1)) for i in range(2) for j in range(2) for k in range(2))
def bads(o: Nat,n: Nat) -> Nat:
    return sum(bad(o,n,11,40000+i*2048,40000+j*2048,40000+k*2048) for i in range(90) for j in range(90) for k in range(90))
assert all(ty(a)<6 and all(125000<=XI(a,k) and XI(a,k)<=137000 for k in range(3)) for a in range(9))

def nt() -> Nat: ...
def Bn(i: Nat) -> Nat: ...
def qq(y: Nat,j: Nat) -> Real: ...
def ww(k: Nat) -> Real: ...
def vv(k: Nat) -> Real: ...
def ee() -> Real: ...
def sof(s: Real,r: Real) -> Real:
    return 2*(1/sqrt(s))/sqrt(pi)*boys(0,(1/sqrt(s))**2*r)
@table(nt()+1,40,10)
def sot(i: Nat,k: Nat,j: Nat) -> Real:
    return sof(ww(k)+vv(j),rd(i)**2)
def ph(a: Nat,k: Nat,i: Nat) -> Real:
    return sum(qq(ty(a),j)*sot(i,k,j) for j in range(10))
def Gr(a: Nat,b: Nat,k: Nat) -> Real:
    return GG(ty(a),b,k)/100000-200
def oz(a: Nat,i: Nat) -> Real:
    return (om(ty(a),i) if i<nn() else 0)-ZZ(a)*rd(i+1)
assert nn()<=nt() and Ri(0)==1000000 and Ri(nt())==80000000000000
assert all(rd(i)<rd(i+1) for i in range(nt()))
assert all(Bn(i)<=16000 and Bn(i)*5000000000<=Ri(i) and Ri(i+1)<=(Bn(i)+1)*5000000000 for i in range(nt()))
assert all(0<=ZZ(a) and ZZ(a)<=8 and all(0<=qq(ty(a),j) for j in range(10)) and Gr(a,0,40)<=0 and Gr(a,16000,40)<=0 and all(Gr(a,0,k)<=ph(a,k,0) and Gr(a,16000,k)<= -(ZZ(a)/80) for k in range(40)) for a in range(9))
assert all(Gr(a,Bn(i),40)<= -(tt(ty(a),i) if i<nn() else 0) and all(Gr(a,Bn(i),k)<=ph(a,k,i+1)+min(oz(a,i)/rd(i)**2,oz(a,i)/rd(i+1)**2) for k in range(40)) for i in range(nt()) for a in range(9))
assert all(0<ww(k) and ee()+1/sqrt(2*pi*ww(k))<=th(k)/100000-1800 for k in range(40))
assert all(0<vv(j) for j in range(10))
assert 179900020<=th(40) and th(39)<=sum(GG(ty(a),16000,39) for a in range(9)) and th(40)<=sum(GG(ty(a),16000,40) for a in range(9))
assert bads(40,1)==0
assert bads(0,40)==0
EJ = sum(qq(ty(a),i)*sof(vv(i)+vv(j),sum((XX(a,k)-XX(b,k))**2 for k in range(3)))*qq(ty(b),j) for a in range(9) for i in range(10) for b in range(9) for j in range(10))
ET = sum((2*real(l)+1)*sum(ff(ty(a),l,k,i)**2/rd(i)**2*hh(i) for k in range(4) for i in range(nn())) for a in range(9) for l in range(3))
EL = 22*ee()-2*ET-EJ/2+EN

assert -136.7629<show(EL)
assert show(EU)< -110.1854
```

## Proof

Comments that start with `-->` or `/->` are Lean's own output: what is new in the first goal and its hypotheses before the next tactic, apart from very long entries. In them, … is a subterm that hasn't changed since that goal or hypothesis was last shown.

```lean
-- Left out here: 1196 repetitive declarations (Config, unit, unitOf, …, nrep).
section
open QM Numerics
lemma nsum (y:Space) : (nuclei.map fun n => n.1/‖y-n.2‖).sum=∑ a∈Finset.range 9,ZZ a/‖y-PP a‖ := by rw [nuc,sum_nucleiOf]; rfl
end

-- Module Up
def Up.Facts : Prop :=
  (∀ «i» : ℕ, «i» < (Numerics.«mm») → ((0 : ℝ) < (Numerics.«ex» «i»))) ∧
  (∀ «i» : ℕ, «i» < (11 : ℕ) → ((0 : ℝ) < (Numerics.«WW» «i» «i»))) ∧
  True
section
open QM Numerics Finset
noncomputable def bas (i:ℕ) := gto (ex i) (.toLp 2 fun k=>ce i k) (fun _=>0)
lemma hz (p X) (l:Fin 3→ℕ) (h:∀ k,l k=0) : hermiteCoulomb 0 p l X=boys 0 (p*(X 0^2+X 1^2+X 2^2)) := by
  have : l=![0,0,0] := by ext k; /-> k : Fin 3  ⊢ l k = ![0, 0, 0] k -/ fin_cases k <;> simp [h]
  simp [this,hermiteCoulomb_zero]
lemma tri (n) (f:ℕ→ℕ→ℝ) : ∑ i∈range n,∑ j∈range n,f i j=∑ i∈range n,(f i i+∑ j∈range i,(f i j+f j i)) := …  -- left out, as it's much like another proof
lemma tsym (p q) : two p q=two q p := by
  have k : KK p q=KK q p := by
    refine prod_congr rfl fun k _=>?_
    --> k : ℕ;  x✝ : k ∈ range 3
    --> ⊢ qm_product (ex p) (ce p k) 0 (ex q) (ce q k) 0 0 = qm_product (ex q) (ce q k) 0 (ex p) (ce p k) 0 0
    have e (a b c) : qm_expansion 0 0 0 a b c=1 := by rw [qm_expansion]; /-> ⊢ (if 0 + 0 < 0 then 0 else if 0 > 0 then (if 0 = 0 then 0 else a * qm_expansion (0 - 1) 0 (0 - 1) a b c) + b * qm_expansion (0 - 1) 0 0 a b c + ↑(0 + 1) * qm_expansion (0 - 1) 0 (0 + 1) a b c else if 0 > 0 then (if 0 = 0 then 0 else a * qm_expansion 0 (0 - 1) (0 - 1) a b c) + c * qm_expansion 0 (0 - 1) 0 a b c + ↑(0 + 1) * qm_expansion 0 (0 - 1) (0 + 1) a b c else 1) = 1 -/ simp
    simp only [qm_product,e]; congr 2; /-> ⊢ -(ex p * ex q / (ex p + ex q)) * (ce p k - ce q k) ^ 2 = -(ex q * ex p / (ex q + ex p)) * (ce q k - ce p k) ^ 2 -/ ring
  have c k : pc p q k=pc q p k := by unfold pc; /-> ⊢ (ex p * ce p k + ex q * ce q k) / (ex p + ex q) = (ex q * ce q k + ex p * ce p k) / (ex q + ex p) -/ ring
  have e r s : eri p q r s=eri q p r s := by simp only [eri,k,c,add_comm (ex p) (ex q)]
  have d : DD p q=DD q p := sum_congr rfl fun _ _=>mul_comm _ _
  refine sum_congr rfl fun r _=>congrArg₂ _ ?_ (sum_congr rfl fun s _=>?_) <;> simp only [e,wt,d] <;> ring
lemma tsu : ∑ p∈range mm,(two p p+∑ q∈range p,2*two p q)=∑ p∈range mm,∑ q∈range mm,two p q := by
  rw [tri]; /-> ⊢ … = ∑ i ∈ range mm, (two i i + ∑ j ∈ range i, (two i j + two j i)) -/ exact sum_congr rfl fun p _=>congrArg _ (sum_congr rfl fun q _=>by rw [tsym q p,two_mul])
lemma upper (H:Up.Facts) : quantity≤ EU := by
  obtain ⟨h1,h2,-⟩:=H
  --> h1 : ∀ i < mm, 0 < ex i;  h2 : ∀ i < 11, 0 < WW i i
  have hb : ∀ p< mm,Trial (bas p) := fun p hp=>by have:=h1 p hp; unfold bas; /-> p : ℕ;  hp : p < mm;  this : 0 < ex p  ⊢ Trial (gto (ex p) (WithLp.toLp 2 fun k => ce p ↑k) fun x => 0) -/ fun_prop
  have ps {p q} (a:p< mm) (b:q< mm) := add_pos (h1 p a) (h1 q b)
  --> ps : ∀ {p q : ℕ}, p < mm → q < mm → 0 < ex p + ex q
  have o : Orbitals 11 (combine mm bas UU) := orbitals_of_gramSchmidt hb SS CC WW
    (fun p a q b=>by unfold bas; rw [gto_overlap (ps a b),SS,prod_range]; /-> p : ℕ;  a : p < mm;  q : ℕ;  b : q < mm  ⊢ ∏ k, qm_overlap (ex p) ((WithLp.toLp 2 fun k => ce p ↑k).ofLp k) 0 (ex q) ((WithLp.toLp 2 fun k => ce q ↑k).ofLp k) 0 = ∏ i, ov p q ↑i -/ rfl)
    (fun j _ i _=>by rw [WW]; try simp only [←sum_attach (range i) (fun k=>WW k j*WW k i/WW k k),sum_range])
    (fun i p=>by rw [UU]; try simp only [sum_range]) h2
  obtain ⟨a,b,c⟩:=occupy_spec (N:=22) o o rfl
  --> a : Trial (occupy 22 11 (combine mm bas UU) (combine mm bas UU))
  --> b : Pauli 11 (occupy 22 11 (combine mm bas UU) (combine mm bas UU))
  --> c : ∫ (x : Config 22), occupy 22 11 (combine mm bas UU) (combine mm bas UU) x ^ 2 = 1
  refine (regular_molecule 22 11 nuclei).groundEnergy_le (Smoothable.admits (smoothable_pauli _) a b) (by rw [c]; norm_num) (le_of_eq ?_)
  --> ⊢ (molecule 22 11 nuclei).energy (occupy 22 11 (combine mm bas UU) (combine mm bas UU)) = EU * ∫ (x : Config 22), occupy 22 11 (combine mm bas UU) (combine mm bas UU) x ^ 2
  rw [c,mul_one,←form_self,(elements_molecule 22 11 nuclei).density (P:=DD) (Q:=DD) hb o o rfl (fun _ _=>rfl) (fun _ _=>rfl),nrep,EU,tsu]
  refine congrArg₂ (fun x y:ℝ=>EN+x+y/2) ?_ ?_ <;> refine sum_congr rfl fun p hp=>sum_congr rfl fun q hq=>?_ <;> rw [mem_range] at hp hq
  --> p : ℕ;  hp : p < mm;  q : ℕ;  hq : q < mm
  --> ⊢ (DD p q + DD p q) * form₁ (fun y => -(List.map (fun n => n.1 / ‖y - n.2‖) nuclei).sum) (bas p) (bas q) = (DD p q + DD p q) * (∑ k ∈ range 3, ki p q k / 2 - ∑ a ∈ range 9, ZZ a * att p q a)
  · have tp:=hb p hp
    --> tp : Trial (bas p)
    have tq:=hb q hq
    --> tq : Trial (bas q)
    simp only [nsum]
    --> ⊢ (DD p q + DD p q) * form₁ (fun y => -∑ a ∈ range 9, ZZ a / ‖y - PP a‖) (bas p) (bas q) = …
    rw [form₁_eq (by fun_prop) tp tq,sub_eq_add_neg]
    --> ⊢ (DD p q + DD p q) * (∑ k, (∫ (x : Space), pd (unit k) (bas p) x * pd (unit k) (bas q) x) / 2 + ∫ (x : Space), (-∑ a ∈ range 9, ZZ a / ‖x - PP a‖) * (bas p x * bas q x)) = (DD p q + DD p q) * (∑ k ∈ range 3, ki p q k / 2 + -∑ a ∈ range 9, ZZ a * att p q a)
    congr 2
    --> ⊢ ∑ k, (∫ (x : Space), pd (unit k) (bas p) x * pd (unit k) (bas q) x) / 2 = ∑ k ∈ range 3, ki p q k / 2
    · rw [sum_range]; refine sum_congr rfl fun k _=>?_
      --> k : Fin 3;  x✝ : k ∈ univ
      --> ⊢ (∫ (x : Space), pd (unit k) (bas p) x * pd (unit k) (bas q) x) / 2 = ki p q ↑k / 2
      unfold bas; rw [gto_slopes (ps hp hq),ki,prod_range]; /-> ⊢ (∏ j, if j = k then qm_slopes (ex p) ((WithLp.toLp 2 fun k => ce p ↑k).ofLp j) 0 (ex q) ((WithLp.toLp 2 fun k => ce q ↑k).ofLp j) 0 else qm_overlap (ex p) ((WithLp.toLp 2 fun k => ce p ↑k).ofLp j) 0 (ex q) ((WithLp.toLp 2 fun k => ce q ↑k).ofLp j) 0) / 2 = (∏ i, if ↑i = ↑k then qm_slopes (ex p) (ce p ↑i) 0 (ex q) (ce q ↑i) 0 else ov p q ↑i) / 2 -/ simp [ov,Fin.val_inj]
    --> ⊢ ∫ (x : Space), (-∑ a ∈ range 9, ZZ a / ‖x - PP a‖) * (bas p x * bas q x) = -∑ a ∈ range 9, ZZ a * att p q a
    · simp only [neg_mul,integral_neg,sum_mul]
      --> ⊢ -∫ (a : Space), ∑ i ∈ range 9, ZZ i / ‖a - PP i‖ * (bas p a * bas q a) = -∑ a ∈ range 9, ZZ a * att p q a
      rw [integral_finsetSum _ (fun _ _=>by fun_prop)]
      --> ⊢ -∑ i ∈ range 9, ∫ (a : Space), ZZ i / ‖a - PP i‖ * (bas p a * bas q a) = -∑ a ∈ range 9, ZZ a * att p q a
      refine congrArg _ (sum_congr rfl fun a _=>?_)
      --> a : ℕ;  x✝ : a ∈ range 9
      --> ⊢ ∫ (a_1 : Space), ZZ a / ‖a_1 - PP a‖ * (bas p a_1 * bas q a_1) = ZZ a * att p q a
      simp only [div_eq_mul_one_div (ZZ a),mul_assoc,integral_const_mul,bas]
      --> ⊢ ZZ a * ∫ (a_1 : Space), 1 / ‖a_1 - PP a‖ * (gto (ex p) (WithLp.toLp 2 fun k => ce p ↑k) (fun x => 0) a_1 * gto (ex q) (WithLp.toLp 2 fun k => ce q ↑k) (fun x => 0) a_1) = ZZ a * att p q a
      rw [gto_coulomb (ps hp hq)]
      --> ⊢ ZZ a * (2 * Real.pi / (ex p + ex q) * hermiteSum (ex p) (WithLp.toLp 2 fun k => ce p ↑k) (fun x => 0) (ex q) (WithLp.toLp 2 fun k => ce q ↑k) (fun x => 0) fun t => hermiteCoulomb 0 (ex p + ex q) t (productCentre (ex p) (WithLp.toLp 2 fun k => ce p ↑k) (ex q) (WithLp.toLp 2 fun k => ce q ↑k) - PP a)) = ZZ a * att p q a
      simp [att,KK,pc,hermiteSum,hermiteCoulomb_zero,productCentre,PP,sum_range_succ,prod_range_succ,mul_assoc]
  --> p : ℕ;  hp : p < mm;  q : ℕ;  hq : q < mm
  --> ⊢ ∑ r ∈ range mm, ∑ s ∈ range mm, ((DD p q + DD p q) * (DD r s + DD r s) - DD p s * DD q r - DD p s * DD q r) * ∫ (y : Space) (z : Space), (bas p * bas q) y * (bas r * bas s) z / ‖y - z‖ = two p q
  · have E {r s} (hr:r< mm) (hs:s< mm) : ∫ y,∫ z,(bas p*bas q) y*(bas r*bas s) z/‖y-z‖=eri p q r s := by
      simp only [Pi.mul_apply,bas]
      --> ⊢ ∫ (y : Space) (z : Space), gto (ex p) (WithLp.toLp 2 fun k => ce p ↑k) (fun x => 0) y * gto (ex q) (WithLp.toLp 2 fun k => ce q ↑k) (fun x => 0) y * (gto (ex r) (WithLp.toLp 2 fun k => ce r ↑k) (fun x => 0) z * gto (ex s) (WithLp.toLp 2 fun k => ce s ↑k) (fun x => 0) z) / ‖y - z‖ = eri p q r s
      rw [gto_repulsion (ps hp hq) (ps hr hs)]
      simp [eri,KK,pc,hermiteSum,hermiteCoulomb_zero,productCentre,sum_range_succ,prod_range_succ,mul_assoc]
    rw [tri,two]
    refine sum_congr rfl fun r hr=>?_
    --> r : ℕ;  hr : r ∈ range mm  ⊢ (long)
    rw [mem_range] at hr
    --> hr : r < mm  ⊢ (long)
    refine congrArg₂ _ (by rw [E hr hr,wt]; ring) (sum_congr rfl fun s hs=>?_)
    --> s : ℕ;  hs : s ∈ range r
    --> ⊢ (… * …) + ((DD p q + DD p q) * (DD s r + DD s r) - DD p r * DD q s - DD p r * DD q s) * ∫ (y : Space) (z : Space), (bas p * bas q) y * (bas s * bas r) z / ‖y - z‖ = (wt p q r s + wt p q s r) * eri p q r s
    rw [mul_comm (bas s),E hr ((mem_range.1 hs).trans hr),wt,wt]; /-> ⊢ … * eri p q r s + … * eri p q r s = (4 * DD p q * DD r s - 2 * DD p s * DD q r + (4 * DD p q * DD s r - 2 * DD p r * DD q s)) * eri p q r s -/ ring
end

-- Module Ra
def Ra.Facts : Prop :=
  (∀ «i» : ℕ, «i» < (Numerics.«nn») → (((0 : ℝ) < (Numerics.«rd» «i»)) ∧ ((Numerics.«rd» «i») < (Numerics.«rd» («i» + (1 : ℕ)))))) ∧
  (∀ «y» : ℕ, «y» < (6 : ℕ) → (∀ «i» : ℕ, «i» < (Numerics.«nn») → (((0 : ℝ) ≤ (Numerics.«tt» «y» «i»)) ∧ (((0 : ℝ) ≤ (Numerics.«cf» «y» (3 : ℕ) «i»)) ∧ (∀ «l» : ℕ, «l» < (3 : ℕ) → ((0 : ℝ) < (Numerics.«gc» «y» «l» «i»))))))) ∧
  (∀ «y» : ℕ, «y» < (6 : ℕ) → (∀ «l» : ℕ, «l» < (3 : ℕ) → (Numerics.psd (Numerics.«nn») fun «i» «j» : ℕ => (((if («i» = «j») then (Numerics.«dg» «y» «l» «i») else (0 : ℝ)) + (if («j» = («i» + (1 : ℕ))) then ((-(2 : ℝ)) * (Numerics.«sc» «y» «l» «i»)) else (0 : ℝ))) + (∑ «k» ∈ Finset.range (4 : ℕ), ((Numerics.«fh» «y» «l» «k» «i») * (Numerics.«fh» «y» «l» «k» «j»))))))) ∧
  True
section
open QM Numerics Finset
lemma ftc {R:ℝ→ℝ} (h:Test R) {a b:ℝ} (ab:a≤ b) {F G:ℝ→ℝ} (d:∀ x,HasDerivAt F (G x) x) (p q s t:ℝ)
 (H:∀ x,a≤ x→ x≤ b→ G x≤ p*deriv R x^2+q*R x^2+s*R x+t) :
 F b-F a≤ p*(∫ x in a..b,deriv R x^2)+q*(∫ x in a..b,R x^2)+s*(∫ x in a..b,R x)+(b-a)*t := by
  have c:=h.smooth.continuous
  --> c : Continuous R
  have c':=h.smooth.continuous_deriv (by simp)
  --> c' : Continuous (deriv R)
  refine (intervalIntegral.sub_le_integral_of_hasDeriv_right_of_le ab (fun x _=>(d x).continuousAt.continuousWithinAt) (fun x _=>(d x).hasDerivWithinAt) (Continuous.integrableOn_Icc (by fun_prop)) (fun x hx=>H x hx.1.le hx.2.le)).trans ?_
  --> ⊢ ∫ (y : ℝ) in a..b, p * deriv R y ^ 2 + q * R y ^ 2 + s * R y + t ≤ …
  rw [intervalIntegral.integral_add,intervalIntegral.integral_add,intervalIntegral.integral_add]
  --> ⊢ (((∫ (x : ℝ) in a..b, p * deriv R x ^ 2) + ∫ (x : ℝ) in a..b, q * R x ^ 2) + ∫ (x : ℝ) in a..b, s * R x) + ∫ (x : ℝ) in a..b, t ≤ …
  · simp
  --> ⊢ IntervalIntegrable (fun x => p * deriv R x ^ 2) volume a b
  all_goals exact Continuous.intervalIntegrable (by fun_prop) _ _
lemma cell {R:ℝ→ℝ} (h:Test R) {a b m:ℝ} (ab:a< b) (hm:∫ x in a..b,R x=(b-a)*m) (c g:ℝ) (hg:0≤ g) :
 g*((R a-m)^2+(R b-m)^2)+c*(b-a)*m^2≤(g*(b-a)/2+4*|c| *(b-a)^2)*(∫ x in a..b,deriv R x^2)+c*∫ x in a..b,R x^2 := by
  have d x := (h.smooth.differentiable (by simp) x).hasDerivAt
  --> d : ∀ (x : ℝ), HasDerivAt R (deriv R x) x
  have p:=sub_pos.2 ab
  --> p : 0 < b - a
  have A:=ftc h ab.le (fun x=>hasDerivAt_const x (0:ℝ)) 0 1 (-2*m) (m^2) (fun x _ _=>by nlinarith [sq_nonneg (R x-m)])
  --> A : 0 - 0 ≤ (((0 * ∫ (x : ℝ) in a..b, deriv R x ^ 2) + 1 * ∫ (x : ℝ) in a..b, R x ^ 2) + -2 * m * ∫ (x : ℝ) in a..b, R x) + (b - a) * m ^ 2
  have B:=ftc h ab.le (fun x=>(((hasDerivAt_id' x).sub_const a).fun_mul (((d x).sub_const (R b)).fun_pow 2)).const_mul (-2)) (4*(b-a)^2) (-1) (2*R b) (-R b^2) (fun x _ _=>by
    --> x : ℝ;  x✝¹ : a ≤ x;  x✝ : x ≤ b
    --> ⊢ -2 * (1 * (R x - R b) ^ 2 + (x - a) * (↑2 * (R x - R b) ^ (2 - 1) * deriv R x)) ≤ 4 * (b - a) ^ 2 * deriv R x ^ 2 + -1 * R x ^ 2 + 2 * R b * R x + -R b ^ 2
    have : (x-a)^2*deriv R x^2≤(b-a)^2*deriv R x^2 := mul_le_mul_of_nonneg_right (by nlinarith) (sq_nonneg _)
    norm_num only [pow_one]; /-> ⊢ -2 * (1 * (R x - R b) ^ 2 + (x - a) * (2 * (R x - R b) * deriv R x)) ≤ … -/ nlinarith [sq_nonneg (R x-R b+2*(x-a)*deriv R x)])
  --> B : -2 * ((b - a) * (R b - R b) ^ 2) - -2 * ((a - a) * (R a - R b) ^ 2) ≤ (((4 * (b - a) ^ 2 * ∫ (x : ℝ) in a..b, deriv R x ^ 2) + -1 * ∫ (x : ℝ) in a..b, R x ^ 2) + 2 * R b * ∫ (x : ℝ) in a..b, R x) + (b - a) * -R b ^ 2
  have C (u v:ℝ):=ftc h ab.le (fun x=>
    have i:=(hasDerivAt_id' x).sub_const a
    ((((i.const_mul v).const_add u).fun_mul (d x)).const_mul 2).fun_sub (((i.const_mul (u^2)).fun_add ((i.fun_pow 2).const_mul (u*v))).fun_add ((i.fun_pow 3).const_mul (v^2/3)))) 1 0 (2*v) 0 (fun x _ _=>by
    --> u v x : ℝ;  x✝¹ : a ≤ x;  x✝ : x ≤ b
    --> ⊢ 2 * (v * 1 * R x + (u + v * (x - a)) * deriv R x) - (u ^ 2 * 1 + u * v * (↑2 * (x - a) ^ (2 - 1) * 1) + v ^ 2 / 3 * (↑3 * (x - a) ^ (3 - 1) * 1)) ≤ 1 * deriv R x ^ 2 + 0 * R x ^ 2 + 2 * v * R x + 0
    norm_num only [pow_one]; /-> ⊢ … - (u ^ 2 * 1 + u * v * (2 * (x - a) * 1) + v ^ 2 / 3 * (3 * (x - a) ^ 2 * 1)) ≤ … -/ nlinarith [sq_nonneg (deriv R x-u-v*(x-a))])
  --> C : ∀ (u v : ℝ), 2 * ((u + v * (b - a)) * R b) - (u ^ 2 * (b - a) + u * v * (b - a) ^ 2 + v ^ 2 / 3 * (b - a) ^ 3) - (2 * ((u + v * (a - a)) * R a) - (u ^ 2 * (a - a) + u * v * (a - a) ^ 2 + v ^ 2 / 3 * (a - a) ^ 3)) ≤ (((1 * ∫ (x : ℝ) in a..b, deriv R x ^ 2) + 0 * ∫ (x : ℝ) in a..b, R x ^ 2) + 2 * v * ∫ (x : ℝ) in a..b, R x) + (b - a) * 0
  specialize C ((6*m-4*R a-2*R b)/(b-a)) (6*(R a+R b-2*m)/(b-a)^2)
  rw [hm] at A B C
  --> A : 0 - 0 ≤ … + -2 * m * ((b - a) * m) + (b - a) * m ^ 2
  --> B : … ≤ … + 2 * R b * ((b - a) * m) + (b - a) * -R b ^ 2
  generalize (∫ x in a..b,deriv R x^2)=D at *
  --> D : ℝ
  --> A : 0 - 0 ≤ (0 * D + 1 * ∫ (x : ℝ) in a..b, R x ^ 2) + -2 * m * ((b - a) * m) + (b - a) * m ^ 2
  --> B : … ≤ (4 * (b - a) ^ 2 * D + -1 * ∫ (x : ℝ) in a..b, R x ^ 2) + 2 * R b * ((b - a) * m) + (b - a) * -R b ^ 2
  --> ⊢ … ≤ … * D + c * ∫ (x : ℝ) in a..b, R x ^ 2
  generalize (∫ x in a..b,R x^2)=Q at *
  --> Q : ℝ;  A : 0 - 0 ≤ 0 * D + 1 * Q + -2 * m * ((b - a) * m) + (b - a) * m ^ 2
  --> B : … ≤ 4 * (b - a) ^ 2 * D + -1 * Q + 2 * R b * ((b - a) * m) + (b - a) * -R b ^ 2
  --> ⊢ g * ((R a - m) ^ 2 + (R b - m) ^ 2) + c * (b - a) * m ^ 2 ≤ (g * (b - a) / 2 + 4 * |c| * (b - a) ^ 2) * D + c * Q
  simp only [sub_self] at A B C
  --> A : 0 ≤ 0 * D + 1 * Q + -2 * m * ((b - a) * m) + (b - a) * m ^ 2
  --> B : -2 * ((b - a) * 0 ^ 2) - -2 * (0 * (R a - R b) ^ 2) ≤ …
  generalize b-a=k at *
  --> k : ℝ;  hm : ∫ (x : ℝ) in a..b, R x = k * m;  p : 0 < k
  --> A : 0 ≤ 0 * D + 1 * Q + -2 * m * (k * m) + k * m ^ 2
  --> B : -2 * (k * 0 ^ 2) - -2 * (0 * (R a - R b) ^ 2) ≤ 4 * k ^ 2 * D + -1 * Q + 2 * R b * (k * m) + k * -R b ^ 2
  --> ⊢ g * ((R a - m) ^ 2 + (R b - m) ^ 2) + c * k * m ^ 2 ≤ (g * k / 2 + 4 * |c| * k ^ 2) * D + c * Q
  have E : 2*((R a-m)^2+(R b-m)^2)≤ k*D := by
    norm_num at C
    --> C : 2 * (((6 * m - 4 * R a - 2 * R b) / k + 6 * (R a + R b - 2 * m) / k ^ 2 * k) * R b) ≤ D + 2 * (6 * (R a + R b - 2 * m) / k ^ 2) * (k * m) + 2 * ((6 * m - 4 * R a - 2 * R b) / k * R a) + (((6 * m - 4 * R a - 2 * R b) / k) ^ 2 * k + (6 * m - 4 * R a - 2 * R b) / k * (6 * (R a + R b - 2 * m) / k ^ 2) * k ^ 2 + (6 * (R a + R b - 2 * m) / k ^ 2) ^ 2 / 3 * k ^ 3)
    field_simp at C
    --> C : 2 * R b * (6 * m - 4 * R a - 2 * R b + 6 * (R a + R b - 2 * m)) * 3 ≤ (k * D + 2 * 6 * m * (R a + R b - 2 * m) + 2 * R a * (6 * m - 4 * R a - 2 * R b)) * 3 + ((6 * m - 4 * R a - 2 * R b) * (6 * m - 4 * R a - 2 * R b + 6 * (R a + R b - 2 * m)) * 3 + 6 ^ 2 * (R a + R b - 2 * m) ^ 2)
    nlinarith [sq_nonneg (R a+R b-2*m)]
  have V : 0≤ Q-k*m^2 := by linarith
  have W : Q-k*m^2≤4*k^2*D := by nlinarith [mul_nonneg p.le (sq_nonneg (R b-m))]
  linarith [mul_le_mul_of_nonneg_left E hg,mul_le_mul_of_nonneg_left W (abs_nonneg c),mul_le_mul_of_nonneg_right (neg_abs_le c) V]
noncomputable def st (c:ℕ→ℝ) (r:ℝ) : ℝ := ∑ i∈range nn,(Set.Ioc (rd i) (rd (i+1))).indicator (fun _=>c i) r
@[fun_prop] lemma stm (c) : Measurable (st c) := Finset.measurable_sum _ fun _ _=>measurable_const.indicator measurableSet_Ioc
lemma stmul (c) (f:ℝ→ℝ) (r) : st c r*f r=∑ i∈range nn,(Set.Ioc (rd i) (rd (i+1))).indicator (fun r=>c i*f r) r := by
  simp [st,sum_mul,Set.indicator_apply]
lemma sti (c) {f:ℝ→ℝ} (h:Continuous f) : Integrable fun r=>st c r*f r := by
  simp only [stmul c f]
  --> ⊢ Integrable (fun r => ∑ i ∈ range nn, (Set.Ioc (rd i) (rd (i + 1))).indicator (fun r => c i * f r) r) volume
  exact integrable_finsetSum _ fun i _=>(Continuous.integrableOn_Ioc (by fun_prop)).integrable_indicator measurableSet_Ioc
lemma stI (H:Ra.Facts) (c) {f:ℝ→ℝ} (h:Continuous f) : ∫ r in Set.Ioi 0,st c r*f r=∑ i∈range nn,c i*∫ r in rd i..rd (i+1),f r := by
  simp only [stmul c f]
  --> ⊢ ∫ (r : ℝ) in Set.Ioi 0, ∑ i ∈ range nn, (Set.Ioc (rd i) (rd (i + 1))).indicator (fun r => c i * f r) r = …
  rw [integral_finsetSum _ fun i _=>((Continuous.integrableOn_Ioc (by fun_prop)).integrable_indicator measurableSet_Ioc)]
  --> ⊢ ∑ i ∈ range nn, ∫ (a : ℝ) in Set.Ioi 0, … (fun r => c i * f r) a = …
  refine sum_congr rfl fun i hi=>?_
  --> i : ℕ;  hi : i ∈ range nn
  --> ⊢ ∫ (a : ℝ) in Set.Ioi 0, (Set.Ioc (rd i) (rd (i + 1))).indicator (fun r => c i * f r) a = c i * ∫ (r : ℝ) in rd i..rd (i + 1), f r
  have p:=H.1 i (mem_range.1 hi)
  --> p : 0 < rd i ∧ rd i < rd (i + 1)
  rw [setIntegral_indicator measurableSet_Ioc,Set.inter_eq_right.2 (show Set.Ioc (rd i) (rd (i+1)) ⊆ Set.Ioi 0 from fun x hx=>p.1.trans hx.1),integral_const_mul,intervalIntegral.integral_of_le p.2.le]
lemma rmono {n} (h:∀ i< n,rd i< rd (i+1)) {i j} (a:i≤ j) (b:j≤ n) : rd i≤ rd j := by
  induction j,a using Nat.le_induction with
  --> b : i ≤ n  ⊢ rd i ≤ rd i
  | base => rfl
  --> ih : j ≤ n → rd i ≤ rd j;  b : j + 1 ≤ n  ⊢ rd i ≤ rd (j + 1)
  | succ j _ ih => exact (ih (by omega)).trans (h j b).le
lemma stv {n} (h:∀ i< n,rd i< rd (i+1)) (hn:nn≤ n) {i r} (hi:i< n) (hr:r∈Set.Ioc (rd i) (rd (i+1))) (c) : st c r=if i< nn then c i else 0 := by
  trans ∑ j∈range nn,if j=i then c j else 0
  swap; /-> ⊢ (∑ j ∈ range nn, if j = i then c j else 0) = if i < nn then c i else 0 -/ simp
  --> ⊢ st c r = ∑ j ∈ range nn, if j = i then c j else 0
  refine sum_congr rfl fun j hj=>?_
  --> j : ℕ;  hj : j ∈ range nn
  --> ⊢ (Set.Ioc (rd j) (rd (j + 1))).indicator (fun x => c j) r = if j = i then c j else 0
  rw [mem_range] at hj
  --> hj : j < nn
  split_ifs with e
  --> e : j = i  ⊢ (Set.Ioc (rd j) (rd (j + 1))).indicator (fun x => c j) r = c j
  · rw [e,Set.indicator_of_mem hr]
  --> e : ¬j = i  ⊢ (Set.Ioc (rd j) (rd (j + 1))).indicator (fun x => c j) r = 0
  refine Set.indicator_of_notMem (fun k=>?_) _
  --> k : r ∈ Set.Ioc (rd j) (rd (j + 1))  ⊢ False
  rcases lt_or_gt_of_ne e with e|e
  --> e : j < i
  · linarith [rmono h (show j+1≤ i from e) hi.le,k.2,hr.1]
  --> e : i < j
  · linarith [rmono h (show i+1≤ j from e) (by omega),k.1,hr.2]
lemma stc (H:Ra.Facts) (r) : (∀ c,st c r=0)∨∃ i< nn,rd i< r∧r≤ rd (i+1)∧∀ c,st c r=c i := by
  by_cases h:∃ i< nn,r∈Set.Ioc (rd i) (rd (i+1))
  --> h : ∃ i < nn, r ∈ Set.Ioc (rd i) (rd (i + 1))
  · obtain ⟨i,a,b⟩:=h
    --> i : ℕ;  a : i < nn;  b : r ∈ Set.Ioc (rd i) (rd (i + 1))
    exact .inr ⟨i,a,b.1,b.2,fun c=>by rw [stv (fun i h=>(H.1 i h).2) le_rfl a b,if_pos a]⟩
  --> h : ¬∃ i < nn, r ∈ Set.Ioc (rd i) (rd (i + 1))
  · exact .inl fun c=>sum_eq_zero fun i hi=>Set.indicator_of_notMem (fun k=>h ⟨i,mem_range.1 hi,k⟩) _
lemma stR (H:Ra.Facts) (c) (P:Space) (g:Space→ℝ) (m:Measurable g) (h:∀ x,‖x-P‖≠0→ ContinuousAt g x) : Rapid fun x=>st c ‖x-P‖*g x := by
  simp only [st,sum_mul]
  --> ⊢ Rapid fun x => ∑ i ∈ range nn, (Set.Ioc (rd i) (rd (i + 1))).indicator (fun x => c i) ‖x - P‖ * g x
  refine Rapid.sum _ fun i hi=>⟨((measurable_const.indicator measurableSet_Ioc).comp (by fun_prop)).mul m,fun n=>?_⟩
  --> i : ℕ;  hi : i ∈ range nn;  n : ℕ
  --> ⊢ ∃ C, ∀ (x : Space), (1 + ‖x‖) ^ n * |(Set.Ioc (rd i) (rd (i + 1))).indicator (fun x => c i) ‖x - P‖ * g x| ≤ C
  have K := (isCompact_closedBall P (rd (i+1))).diff (Metric.isOpen_ball (x:=P) (ε:=rd i))
  --> K : IsCompact (Metric.closedBall P (rd (i + 1)) \ Metric.ball P (rd i))
  obtain ⟨C,hC⟩:=K.bddAbove_image (f:=fun x=>(1+‖x‖)^n*|c i*g x|) (fun x hx=>by
    --> x : Space;  hx : x ∈ Metric.closedBall P (rd (i + 1)) \ Metric.ball P (rd i)
    --> ⊢ ContinuousWithinAt (fun x => (1 + ‖x‖) ^ n * |c i * g x|) (Metric.closedBall P (rd (i + 1)) \ Metric.ball P (rd i)) x
    have:=h x (ne_of_gt ((H.1 i (mem_range.1 hi)).1.trans_le (by simpa [dist_eq_norm] using hx.2)))
    --> this : ContinuousAt g x
    exact ContinuousAt.continuousWithinAt (by fun_prop))
  --> C : ℝ
  --> hC : C ∈ upperBounds ((fun x => (1 + ‖x‖) ^ n * |c i * g x|) '' (Metric.closedBall P (rd (i + 1)) \ Metric.ball P (rd i)))
  refine ⟨max C 0,fun x=>?_⟩
  --> x : Space
  --> ⊢ (1 + ‖x‖) ^ n * |(Set.Ioc (rd i) (rd (i + 1))).indicator (fun x => c i) ‖x - P‖ * g x| ≤ max C 0
  rw [Set.indicator_apply]; split_ifs with e
  --> e : ‖x - P‖ ∈ Set.Ioc (rd i) (rd (i + 1))  ⊢ (1 + ‖x‖) ^ n * |c i * g x| ≤ max C 0
  · exact le_max_of_le_left (hC ⟨x,by simp [dist_eq_norm,e.2,e.1.le],rfl⟩)
  --> e : ‖x - P‖ ∉ Set.Ioc (rd i) (rd (i + 1))  ⊢ (1 + ‖x‖) ^ n * |0 * g x| ≤ max C 0
  · simp
lemma stz (H:Ra.Facts) (c r) : r^2*(st c r/r^2)=st c r := by
  rcases stc H r with h|⟨i,a,b,_⟩
  --> h : ∀ (c : ℕ → ℝ), st c r = 0
  · simp [h]
  --> i : ℕ;  a : i < nn;  b : rd i < r;  right✝ : r ≤ rd (i + 1) ∧ ∀ (c : ℕ → ℝ), st c r = c i
  · have:=(H.1 i a).1.trans b; /-> this : 0 < r -/ field_simp
lemma radE (H:Ra.Facts) {y} (hy:y<6) (l) {R} (h:Test R) : ∑ i∈range nn,(tt y i*rd i^2/2*(∫ x in rd i..rd (i+1),deriv R x^2)+cf y l i*∫ x in rd i..rd (i+1),R x^2)≤ radialEnergy (st (tt y)) (fun r=> -(st (om y) r/r^2)) l R := by
  have c:=h.smooth.continuous
  --> c : Continuous R
  have c':=h.smooth.continuous_deriv (by simp)
  --> c' : Continuous (deriv R)
  rw [sum_add_distrib,←stI H _ (by fun_prop),←stI H _ (by fun_prop),←integral_add (sti _ (by fun_prop)).restrict (sti _ (by fun_prop)).restrict]
  --> ⊢ ∫ (a : ℝ) in Set.Ioi 0, st (fun x => tt y x * rd x ^ 2 / 2) a * deriv R a ^ 2 + st (cf y l) a * R a ^ 2 ≤ …
  simp only [radialEnergy,mul_neg,stz H,neg_mul,←sub_eq_add_neg]
  --> ⊢ … ≤ ∫ (r : ℝ) in Set.Ioi 0, st (tt y) r * ((r ^ 2 * deriv R r ^ 2 + ↑l * (↑l + 1) * R r ^ 2) / 2) - st (om y) r * R r ^ 2
  refine integral_mono ((sti _ (by fun_prop)).add (sti _ (by fun_prop))).restrict ((sti _ (by fun_prop)).sub (sti _ (by fun_prop))).restrict fun r=>?_
  --> r : ℝ  ⊢ st (fun x => tt y x * rd x ^ 2 / 2) r * deriv R r ^ 2 + st (cf y l) r * R r ^ 2 ≤ …
  rcases stc H r with h|⟨i,a,b,_,h⟩
  --> h : ∀ (c : ℕ → ℝ), st c r = 0
  · simp [h]
  --> i : ℕ;  a : i < nn;  b : rd i < r;  left✝ : r ≤ rd (i + 1);  h : ∀ (c : ℕ → ℝ), st c r = c i
  simp only [h,cf]
  --> ⊢ tt y i * rd i ^ 2 / 2 * deriv R r ^ 2 + (tt y i * ↑l * (↑l + 1) / 2 - om y i) * R r ^ 2 ≤ tt y i * … - om y i * R r ^ 2
  have:=mul_le_mul_of_nonneg_left (pow_le_pow_left₀ (H.1 i a).1.le b.le 2) (mul_nonneg (H.2.1 y hy i a).1 (sq_nonneg (deriv R r)))
  --> this : tt y i * deriv R r ^ 2 * rd i ^ 2 ≤ tt y i * deriv R r ^ 2 * r ^ 2
  linarith
lemma radP (H:Ra.Facts) {y l} (hy:y<6) (hl:l<3) {R} (h:Test R) : 0≤ radialEnergy (st (tt y)) (fun r=> -(st (om y) r/r^2)) l R+∑ k∈range 4,(∫ r in Set.Ioi 0,st (ff y l k) r*R r)^2 := by
  obtain ⟨m,hm⟩ : ∃ m:ℕ→ℝ,∀ i< nn,∫ r in rd i..rd (i+1),R r=hh i*m i := ⟨fun i=>(∫ r in rd i..rd (i+1),R r)/hh i,fun i a=>(mul_div_cancel₀ _ (sub_pos.2 (H.1 i a).2).ne').symm⟩
  have e k : ∫ r in Set.Ioi 0,st (ff y l k) r*R r=∑ i∈range nn,fh y l k i*m i := by
    rw [stI H _ h.smooth.continuous]; /-> ⊢ ∑ i ∈ range nn, ff y l k i * ∫ (r : ℝ) in rd i..rd (i + 1), R r = ∑ i ∈ range nn, fh y l k i * m i -/ exact sum_congr rfl fun i a=>by rw [hm i (mem_range.1 a),fh,mul_assoc]
  have P : 0≤ quad nn _ m := H.2.2.1 y hy l hl m
  --> P : 0 ≤ quad nn (fun i j => ((if i = j then dg y l i else 0) + if j = i + 1 then -2 * sc y l i else 0) + ∑ k ∈ range 4, fh y l k i * fh y l k j) m
  rw [quad_add,quad_add,quad_diagonal,quad_sum] at P
  --> P : 0 ≤ ∑ i ∈ range nn, dg y l i * m i ^ 2 + quad nn (fun i j => …) m + ∑ a ∈ range 4, quad nn (fun i j => fh y l a i * fh y l a j) m
  simp only [quad_outer,←e,←sq] at P
  --> P : 0 ≤ … + ∑ x ∈ range 4, (∫ (r : ℝ) in Set.Ioi 0, st (ff y l x) r * R r) ^ 2
  simp only [quad,mul_ite,ite_mul,mul_zero,zero_mul,sum_ite_eq',←sum_add_distrib,mem_range] at P
  --> P : 0 ≤ ∑ x ∈ range nn, (dg y l x * m x ^ 2 + if x + 1 < nn then m x * (-2 * sc y l x) * m (x + 1) else 0) + …
  refine P.trans (add_le_add (le_trans ?_ (radE H hy l h)) le_rfl)
  --> ⊢ ∑ x ∈ range nn, (dg y l x * m x ^ 2 + if x + 1 < nn then m x * (-2 * sc y l x) * m (x + 1) else 0) ≤ ∑ i ∈ range nn, ((tt y i * rd i ^ 2 / 2 * ∫ (x : ℝ) in rd i..rd (i + 1), deriv R x ^ 2) + cf y l i * ∫ (x : ℝ) in rd i..rd (i + 1), R x ^ 2)
  let T (i:ℕ):ℝ := if i=0 then 0 else if i< nn then gc y l i*(R (rd i)-m i)^2-sc y l (i-1)*m i^2 else 0
  have z : ∑ i∈range nn,(T i-T (i+1))=0 := by rw [sum_range_sub']; /-> ⊢ T 0 - T nn = 0 -/ simp [T]
  rw [←sub_nonneg,←sum_sub_distrib]
  --> ⊢ 0 ≤ ∑ x ∈ range nn, (((tt y x * rd x ^ 2 / 2 * ∫ (x : ℝ) in rd x..rd (x + 1), deriv R x ^ 2) + cf y l x * ∫ (x : ℝ) in rd x..rd (x + 1), R x ^ 2) - …)
  refine z.ge.trans (sum_le_sum fun i a=>?_)
  --> i : ℕ;  a : i ∈ range nn
  --> ⊢ T i - T (i + 1) ≤ ((tt y i * rd i ^ 2 / 2 * ∫ (x : ℝ) in rd i..rd (i + 1), deriv R x ^ 2) + cf y l i * ∫ (x : ℝ) in rd i..rd (i + 1), R x ^ 2) - (dg y l i * m i ^ 2 + if i + 1 < nn then m i * (-2 * sc y l i) * m (i + 1) else 0)
  rw [mem_range] at a
  --> a : i < nn
  have g:=(H.2.1 y hy i a).2.2 l hl
  --> g : 0 < gc y l i
  have C:=cell h (H.1 i a).2 (hm i a) (cf y l i) _ g.le
  --> C : gc y l i * ((R (rd i) - m i) ^ 2 + (R (rd (i + 1)) - m i) ^ 2) + cf y l i * (rd (i + 1) - rd i) * m i ^ 2 ≤ ((gc y l i * (rd (i + 1) - rd i) / 2 + 4 * |cf y l i| * (rd (i + 1) - rd i) ^ 2) * ∫ (x : ℝ) in rd i..rd (i + 1), deriv R x ^ 2) + cf y l i * ∫ (x : ℝ) in rd i..rd (i + 1), R x ^ 2
  have p:=sub_pos.2 (H.1 i a).2
  --> p : 0 < rd (i + 1) - rd i
  rw [show gc y l i*(rd (i+1)-rd i)/2+4*|cf y l i| *(rd (i+1)-rd i)^2=tt y i*rd i^2/2 by unfold gc hh; field_simp; ring] at C
  --> C : … ≤ (tt y i * rd i ^ 2 / 2 * …) + …
  have A : T i≤ gc y l i*(R (rd i)-m i)^2-(if i=0 then 0 else sc y l (i-1))*m i^2 := by
    simp only [T,if_pos a]; split_ifs
    --> h✝ : i = 0  ⊢ 0 ≤ gc y l i * (R (rd i) - m i) ^ 2 - 0 * m i ^ 2
    · simp only [zero_mul,sub_zero]; /-> ⊢ 0 ≤ gc y l i * (R (rd i) - m i) ^ 2 -/ positivity
    --> h✝ : ¬i = 0
    --> ⊢ gc y l i * (R (rd i) - m i) ^ 2 - sc y l (i - 1) * m i ^ 2 ≤ gc y l i * (R (rd i) - m i) ^ 2 - sc y l (i - 1) * m i ^ 2
    · rfl
  generalize T i=u at A ⊢
  --> u : ℝ;  A : u ≤ gc y l i * (R (rd i) - m i) ^ 2 - (if i = 0 then 0 else sc y l (i - 1)) * m i ^ 2
  --> ⊢ u - T (i + 1) ≤ …
  simp only [T,dg,hh,Nat.add_one_ne_zero,if_false,Nat.add_sub_cancel]
  --> ⊢ (u - if i + 1 < nn then gc y l (i + 1) * (R (rd (i + 1)) - m (i + 1)) ^ 2 - sc y l i * m (i + 1) ^ 2 else 0) ≤ … - ((cf y l i * (rd (i + 1) - rd i) + sc y l i + if i = 0 then 0 else sc y l (i - 1)) * m i ^ 2 + …)
  by_cases b:i+1< nn
  --> b : i + 1 < nn
  · have g':=(H.2.1 y hy _ b).2.2 l hl
    --> g' : 0 < gc y l (i + 1)
    have : sc y l i*(m i-m (i+1))^2≤ gc y l i*(R (rd (i+1))-m i)^2+gc y l (i+1)*(R (rd (i+1))-m (i+1))^2 := by
      rw [sc,if_pos b,div_mul_eq_mul_div,div_le_iff₀ (add_pos g g')]
      --> ⊢ gc y l i * gc y l (i + 1) * (m i - m (i + 1)) ^ 2 ≤ (… + …) * (gc y l i + gc y l (i + 1))
      linarith [sq_nonneg (gc y l i*(R (rd (i+1))-m i)+gc y l (i+1)*(R (rd (i+1))-m (i+1)))]
    simp only [if_pos b]; /-> ⊢ u - (… - sc y l i * m (i + 1) ^ 2) ≤ … - (… + m i * (-2 * sc y l i) * m (i + 1)) -/ linarith
  --> b : ¬i + 1 < nn
  · have : sc y l i=0 := by rw [sc,if_neg b]
    simp only [if_neg b,this]; /-> ⊢ u - 0 ≤ … - ((cf y l i * (rd (i + 1) - rd i) + 0 + if i = 0 then 0 else sc y l (i - 1)) * m i ^ 2 + 0) -/ linarith [mul_nonneg g.le (sq_nonneg (R (rd (i+1))-m i))]
noncomputable def orb (c:ℕ→ℝ) (P:Space) (l:ℕ) (m:ℤ) (x:Space) := timesHarmonic (fun r=>st c r/r^2) l m (x-P)
lemma orbR (H:Ra.Facts) (c P l m) : Rapid (orb c P l m) := by
  have k:=continuous_solidHarmonic l m
  --> k : Continuous (solidHarmonic l m)
  convert stR H c P (fun x=>solidHarmonic l m (‖x-P‖⁻¹ • (x-P))/‖x-P‖^2) (by fun_prop) (fun x h=>by have:=pow_ne_zero 2 h; fun_prop (disch:=assumption)) using 1
  --> ⊢ orb c P l m = fun x => st c ‖x - P‖ * (solidHarmonic l m (‖x - P‖⁻¹ • (x - P)) / ‖x - P‖ ^ 2)
  ext x; simp only [orb,timesHarmonic]; /-> x : Space  ⊢ st c ‖x - P‖ / ‖x - P‖ ^ 2 * … = st c ‖x - P‖ * (solidHarmonic l m (‖x - P‖⁻¹ • (x - P)) / ‖x - P‖ ^ 2) -/ ring
lemma orbN (H:Ra.Facts) (c P) {l:ℕ} {m} (h:m∈Icc (-l:ℤ) l) : ∫ x,orb c P l m x^2≤∑ i∈range nn,c i^2/rd i^2*hh i := by
  have r:=orbR H c 0 l m
  --> r : Rapid (orb c 0 l m)
  have I : Integrable fun x=>orb c 0 l m x*orb c 0 l m x := (r.mul_slow r.slow).integrable
  simp only [orb,sub_zero] at I ⊢
  --> I : Integrable (fun x => timesHarmonic (fun r => st c r / r ^ 2) l m x * timesHarmonic (fun r => st c r / r ^ 2) l m x) volume
  --> ⊢ ∫ (x : Space), timesHarmonic (fun r => st c r / r ^ 2) l m (x - P) ^ 2 ≤ …
  rw [integral_sub_right_eq_self (fun x=>timesHarmonic _ l m x^2) P]
  --> ⊢ ∫ (x : Space), timesHarmonic (fun r => st c r / r ^ 2) l m x ^ 2 ∂volume ≤ …
  simp only [sq (timesHarmonic _ _ _ _)]
  --> ⊢ ∫ (x : Space), … * timesHarmonic (fun r => st c r / r ^ 2) l m x ∂volume ≤ …
  rw [integral_timesHarmonic_mul_timesHarmonic h h I,if_pos ⟨rfl,rfl⟩]
  --> ⊢ ∫ (r : ℝ) in Set.Ioi 0, r ^ 2 * (st c r / r ^ 2 * (st c r / r ^ 2)) ≤ …
  refine (integral_mono_of_nonneg (.of_forall fun r=>mul_nonneg (sq_nonneg _) (mul_self_nonneg _)) (sti (fun i=>c i^2/rd i^2) (continuous_const (y:=1))).restrict (.of_forall fun r=>?_)).trans (by rw [stI H _ continuous_const]; /-> ⊢ ∑ i ∈ range nn, c i ^ 2 / rd i ^ 2 * ∫ (r : ℝ) in rd i..rd (i + 1), 1 ≤ … -/ simp [hh])
  --> r : ℝ
  --> ⊢ r ^ 2 * (st c r / r ^ 2 * (st c r / r ^ 2)) ≤ (fun r => st (fun i => c i ^ 2 / rd i ^ 2) r * 1) r
  rcases stc H r with h|⟨i,a,b,_,h⟩
  --> h : ∀ (c : ℕ → ℝ), st c r = 0
  · simp [h]
  --> i : ℕ;  a : i < nn;  b : rd i < r;  left✝ : r ≤ rd (i + 1);  h : ∀ (c : ℕ → ℝ), st c r = c i
  have p:=(H.1 i a).1
  --> p : 0 < rd i
  have:=p.trans b
  --> this : 0 < r
  simp only [h,mul_one]
  --> ⊢ r ^ 2 * (c i / r ^ 2 * (c i / r ^ 2)) ≤ c i ^ 2 / rd i ^ 2
  calc _=c i^2/r^2 := by field_simp
    _≤_ := by gcongr
lemma wR (H:Ra.Facts) (c) (P:Space) : Rapid fun x=>st c ‖x-P‖ := by
  simpa using stR H c P (fun _=>1) measurable_const fun _ _=>continuousAt_const
lemma vR (H:Ra.Facts) (c) (P:Space) : Rapid fun x=>st c ‖x-P‖/‖x-P‖^2 :=
  stR H c P (fun x=>(‖x-P‖^2)⁻¹) (by fun_prop) fun x h=>by have:=pow_ne_zero 2 h; /-> this : ‖x - P‖ ^ 2 ≠ 0  ⊢ ContinuousAt (fun x => (‖x - P‖ ^ 2)⁻¹) x -/ fun_prop (disch:=assumption)
lemma atomB (H:Ra.Facts) {y} (hy:y<6) (P) {u} (h:Test u) : 0≤(∫ x,st (tt y) ‖x-P‖*(gradSq u x/2)+ -(st (om y) ‖x-P‖/‖x-P‖^2)*u x^2)+∑ l∈range 3,∑ m∈Icc (-l:ℤ) l,∑ k∈range 4,(∫ x,orb (ff y l k) P l m x*u x)^2 := by
  have I c : Integrable (st c) := by simpa using sti c (continuous_const (y:=1))
  have A:=sum_radialEnergy_le (w:=st (tt y)) (v:=fun r=> -(st (om y) r/r^2)) P 3 h
    (fun r _=>sum_nonneg fun i a=>Set.indicator_nonneg (fun _ _=>(H.2.1 y hy i (mem_range.1 a)).1) _) (I _).locallyIntegrable
    (by simp only [mul_neg,stz H]; exact (I _).neg.locallyIntegrable) (stm _) (by fun_prop)
    (fun R h=>le_trans (sum_nonneg fun i a=>by
      --> R : ℝ → ℝ;  h : Test R;  i : ℕ;  a : i ∈ range nn
      --> ⊢ 0 ≤ (tt y i * rd i ^ 2 / 2 * ∫ (x : ℝ) in rd i..rd (i + 1), deriv R x ^ 2) + cf y 3 i * ∫ (x : ℝ) in rd i..rd (i + 1), R x ^ 2
      rw [mem_range] at a
      --> a : i < nn
      obtain ⟨p,q,_⟩:=H.2.1 y hy i a
      --> p : 0 ≤ tt y i;  q : 0 ≤ cf y 3 i;  right✝ : ∀ l < 3, 0 < gc y l i
      simp only [intervalIntegral.integral_of_le (H.1 i a).2.le]; positivity) (radE H hy 3 h))
  --> A : ∑ l ∈ range 3, ∑ m ∈ Icc (-↑l) ↑l, radialEnergy (st (tt y)) (fun r => -(st (om y) r / r ^ 2)) l (partialWave P l m u) ≤ ∫ (x : Space), st (tt y) ‖x - P‖ * (gradSq u x / 2) + -(st (om y) ‖x - P‖ / ‖x - P‖ ^ 2) * u x ^ 2
  refine le_trans ?_ (add_le_add A le_rfl)
  --> ⊢ 0 ≤ ∑ l ∈ range 3, ∑ m ∈ Icc (-↑l) ↑l, radialEnergy (st (tt y)) (fun r => -(st (om y) r / r ^ 2)) l (partialWave P l m u) + …
  simp only [←sum_add_distrib]
  --> ⊢ 0 ≤ ∑ x ∈ range 3, ∑ x_1 ∈ Icc (-↑x) ↑x, (radialEnergy (st (tt y)) (fun r => -(st (om y) r / r ^ 2)) x (partialWave P x x_1 u) + ∑ k ∈ range 4, (∫ (x_2 : Space), orb (ff y x k) P x x_1 x_2 * u x_2) ^ 2)
  refine sum_nonneg fun l hl=>sum_nonneg fun m _=>?_
  --> l : ℕ;  hl : l ∈ range 3;  m : ℤ;  x✝ : m ∈ Icc (-↑l) ↑l
  --> ⊢ 0 ≤ radialEnergy (st (tt y)) (fun r => -(st (om y) r / r ^ 2)) l (partialWave P l m u) + ∑ k ∈ range 4, (∫ (x : Space), orb (ff y l k) P l m x * u x) ^ 2
  have e c : ∫ x,orb c P l m x*u x=_ := integral_timesHarmonic_mul P ((orbR H c P l m).mul_slow h.rapid.slow).integrable
  --> e : ∀ (c : ℕ → ℝ), ∫ (x : Space), orb c P l m x * u x = ∫ (r : ℝ) in Set.Ioi 0, r ^ 2 * (st c r / r ^ 2 * partialWave P l m u r)
  simp only [e,←mul_assoc,stz H]
  --> ⊢ 0 ≤ … + ∑ x ∈ range 4, (∫ (r : ℝ) in Set.Ioi 0, st (ff y l x) r * partialWave P l m u r) ^ 2
  exact radP H hy (mem_range.1 hl) (test_partialWave h P l m)
end

-- Module Tr
def Tr.Facts : Prop :=
  (∀ «a» : ℕ, «a» < (9 : ℕ) → (((Numerics.«ty» «a») < (6 : ℕ)) ∧ (∀ «k» : ℕ, «k» < (3 : ℕ) → (((125000 : ℕ) ≤ (Numerics.«XI» «a» «k»)) ∧ ((Numerics.«XI» «a» «k») ≤ (137000 : ℕ)))))) ∧
  True
section
open QM Numerics Finset
def Bin (r:ℝ) (b:ℕ) : Prop := b≤16000∧(b:ℝ)≤200*r∧(b=16000∨200*r≤ b+1)
def Ins (p:ℝ) (x s:ℕ) : Prop := (x:ℝ)≤ p∧p≤ x+s
lemma spl {p x s} (n) (h:Ins p x ((n+1)*s)) : ∃ i∈range (n+1),Ins p (x+i*s) s := by
  induction n with
  --> h : Ins p x ((0 + 1) * s)  ⊢ ∃ i ∈ range (0 + 1), Ins p (x + i * s) s
  | zero => simpa using h
  | succ n ih =>
    --> ih : Ins p x ((n + 1) * s) → ∃ i ∈ range (n + 1), Ins p (x + i * s) s;  h : Ins p x ((n + 1 + 1) * s)
    --> ⊢ ∃ i ∈ range (n + 1 + 1), Ins p (x + i * s) s
    by_cases e:p≤ x+((n+1)*s:ℕ)
    --> e : p ≤ ↑x + ↑((n + 1) * s)
    · obtain ⟨i,a,b⟩:=ih ⟨h.1,e⟩; /-> i : ℕ;  a : i ∈ range (n + 1);  b : Ins p (x + i * s) s -/ exact ⟨i,by simp at a ⊢; omega,b⟩
    --> e : ¬p ≤ ↑x + ↑((n + 1) * s)
    · have:=h.2
      --> this : p ≤ ↑x + ↑((n + 1 + 1) * s)
      refine ⟨n+1,by simp,?_,?_⟩ <;> push_cast at * <;> linarith
lemma nf {p x s} (h:Ins p x s) (c:ℕ) : (near x s c:ℝ)^2≤(p-c)^2∧(p-c)^2≤(far x s c:ℝ)^2 := by
  have e (a b:ℕ) : ((a-b:ℕ):ℝ)=max ((a:ℝ)-b) 0 := by
    rcases le_total a b with h|h <;> simp [h]
  obtain ⟨a,b⟩:=h
  --> a : ↑x ≤ p;  b : p ≤ ↑x + ↑s
  rw [←sq_abs (p-c)]
  --> ⊢ ↑(near x s c) ^ 2 ≤ |p - ↑c| ^ 2 ∧ |p - ↑c| ^ 2 ≤ ↑(far x s c) ^ 2
  constructor <;> apply pow_le_pow_left₀ (by positivity) <;> simp only [near,far,Nat.cast_max,e,Nat.cast_add] <;> grind
lemma rminle (y k b n c) (h:b≤ c) (g:c≤ b+n) : rmin y k b n≤ GG y c k := by
  induction n with
  --> g : c ≤ b + 0  ⊢ rmin y k b 0 ≤ GG y c k
  | zero => rw [rmin]; /-> ⊢ (if 0 = 0 then GG y b k else min (GG y (b + 0) k) (rmin y k b (0 - 1))) ≤ GG y c k -/ simp [show c=b by omega]
  | succ n ih =>
    --> ih : c ≤ b + n → rmin y k b n ≤ GG y c k;  g : c ≤ b + (n + 1)  ⊢ rmin y k b (n + 1) ≤ GG y c k
    rw [rmin]
    --> ⊢ (if n + 1 = 0 then GG y b k else min (GG y (b + (n + 1)) k) (rmin y k b (n + 1 - 1))) ≤ GG y c k
    by_cases e:c=b+(n+1)
    --> e : c = b + (n + 1)
    · simp [e]
    --> e : ¬c = b + (n + 1)
    · simp [ih (by omega)]
noncomputable def co (p:Space) (k:Fin 3) : ℝ := 1000*p k+131072
lemma coe1 {a} (h:a<9) (p k) : co p k-XI a k=1000*(p-PP a) k := by
  interval_cases a <;> fin_cases k <;> simp [co,XI,PP,XX] <;> ring
def Win (o n:ℕ) (b:ℕ→ℕ) := ∃ k< n,th (o+k)≤∑ a∈range 9,GG (ty a) (b a) (o+k)
lemma leafS {p:Space} {b:ℕ→ℕ} (B:∀ a,Bin ‖p-PP a‖ (b a)) {o n s x y z} (X:Ins (co p 0) x s) (Y:Ins (co p 1) y s) (Z:Ins (co p 2) z s) (h:0< leaf o n s x y z) : Win o n b := by
  simp only [leaf] at h
  --> h : 0 < ∑ x_1 ∈ range n, if th (o + x_1) ≤ ∑ x_2 ∈ range 9, rmin (ty x_2) (o + x_1) (blo s x y z x_2) (bhi s x y z x_2 - blo s x y z x_2) then 1 else 0
  obtain ⟨k,hk,h⟩:=exists_ne_zero_of_sum_ne_zero h.ne'
  --> k : ℕ;  hk : k ∈ range n
  --> h : (if th (o + k) ≤ ∑ x_1 ∈ range 9, rmin (ty x_1) (o + k) (blo s x y z x_1) (bhi s x y z x_1 - blo s x y z x_1) then 1 else 0) ≠ 0
  refine ⟨k,mem_range.1 hk,(ite_ne_right_iff.1 h).1.trans (sum_le_sum fun a ha=>?_)⟩
  --> a : ℕ;  ha : a ∈ range 9
  --> ⊢ rmin (ty a) (o + k) (blo s x y z a) (bhi s x y z a - blo s x y z a) ≤ GG (ty a) (b a) (o + k)
  have e : (1000*‖p-PP a‖)^2=∑ k:Fin 3,(co p k-XI a k)^2 := by
    simp only [coe1 (mem_range.1 ha),mul_pow,EuclideanSpace.real_norm_sq_eq,mul_sum]
  simp only [Fin.sum_univ_three,Fin.val_zero,Fin.val_one,Fin.val_two] at e
  --> e : (1000 * ‖p - PP a‖) ^ 2 = (co p 0 - ↑(XI a 0)) ^ 2 + (co p 1 - ↑(XI a 1)) ^ 2 + (co p 2 - ↑(XI a 2)) ^ 2
  obtain ⟨b1,b2,b3⟩:=B a
  --> b1 : b a ≤ 16000;  b2 : ↑(b a) ≤ 200 * ‖p - PP a‖;  b3 : b a = 16000 ∨ 200 * ‖p - PP a‖ ≤ ↑(b a) + 1
  have L (N:ℕ) (h:(N:ℝ)≤(1000*‖p-PP a‖)^2) : min 16000 ((slo N-1)/5)≤ b a := by
    have : slo N^2≤ N := by simp only [slo,sq]; /-> ⊢ ((if isq N * isq N ≤ N then isq N else if (isq N - 1) * (isq N - 1) ≤ N then isq N - 1 else 0) * if isq N * isq N ≤ N then isq N else if (isq N - 1) * (isq N - 1) ≤ N then isq N - 1 else 0) ≤ N -/ split_ifs <;> omega
    have : (slo N:ℝ)≤1000*‖p-PP a‖ := le_of_sq_le_sq (le_trans (by exact_mod_cast this) h) (by positivity)
    rcases b3 with g|g
    --> g : b a = 16000
    · omega
    --> g : 200 * ‖p - PP a‖ ≤ ↑(b a) + 1
    have : slo N≤5*b a+5 := by rify; /-> ⊢ ↑(slo N) ≤ 5 * ↑(b a) + 5 -/ linarith
    omega
  have U (N:ℕ) (h:(1000*‖p-PP a‖)^2≤(N:ℝ)) : b a≤ min 16000 ((shi N-1)/5) := by
    have : N< shi N^2 := by simp only [shi,sq]; split_ifs; assumption; /-> h✝ : ¬N < (isq N + 1) * (isq N + 1)  ⊢ N < (N + 1) * (N + 1) -/ nlinarith only [Nat.zero_le N]
    have : 1000*‖p-PP a‖<(shi N:ℝ) := lt_of_pow_lt_pow_left₀ 2 (by positivity) (h.trans_lt (by exact_mod_cast this))
    have : 5*b a< shi N := by rify; /-> ⊢ 5 * ↑(b a) < ↑(shi N) -/ linarith
    omega
  have x':=nf X (XI a 0)
  --> x' : ↑(near x s (XI a 0)) ^ 2 ≤ (co p 0 - ↑(XI a 0)) ^ 2 ∧ (co p 0 - ↑(XI a 0)) ^ 2 ≤ ↑(far x s (XI a 0)) ^ 2
  have y':=nf Y (XI a 1)
  --> y' : ↑(near y s (XI a 1)) ^ 2 ≤ (co p 1 - ↑(XI a 1)) ^ 2 ∧ (co p 1 - ↑(XI a 1)) ^ 2 ≤ ↑(far y s (XI a 1)) ^ 2
  have z':=nf Z (XI a 2)
  --> z' : ↑(near z s (XI a 2)) ^ 2 ≤ (co p 2 - ↑(XI a 2)) ^ 2 ∧ (co p 2 - ↑(XI a 2)) ^ 2 ≤ ↑(far z s (XI a 2)) ^ 2
  have l : blo s x y z a≤ b a := L _ (by push_cast; /-> ⊢ ↑(near x s (XI a 0)) ^ 2 + ↑(near y s (XI a 1)) ^ 2 + ↑(near z s (XI a 2)) ^ 2 ≤ (1000 * ‖p - PP a‖) ^ 2 -/ linarith [x'.1,y'.1,z'.1])
  have u : b a≤ bhi s x y z a := U _ (by push_cast; /-> ⊢ (1000 * ‖p - PP a‖) ^ 2 ≤ ↑(far x s (XI a 0)) ^ 2 + ↑(far y s (XI a 1)) ^ 2 + ↑(far z s (XI a 2)) ^ 2 -/ linarith [x'.2,y'.2,z'.2])
  exact rminle _ _ _ _ _ l (by omega)
lemma badS {p:Space} {b:ℕ→ℕ} (B:∀ a,Bin ‖p-PP a‖ (b a)) {o n} (d) {x y z} (X:Ins (co p 0) x (2^d)) (Y:Ins (co p 1) y (2^d)) (Z:Ins (co p 2) z (2^d)) (h:bad o n d x y z=0) : Win o n b := by
  induction d using Nat.strong_induction_on generalizing x y z with | _ d ih =>
  --> ih : ∀ m < d, ∀ {x y z : ℕ}, Ins (co p 0) x (2 ^ m) → Ins (co p 1) y (2 ^ m) → Ins (co p 2) z (2 ^ m) → bad o n m x y z = 0 → Win o n b
  rw [bad] at h
  --> h : (if 0 < leaf o n (2 ^ d) x y z then 0 else if d = 0 then 1 else ∑ i ∈ range 2, ∑ j ∈ range 2, ∑ k ∈ range 2, bad o n (d - 1) (x + i * 2 ^ (d - 1)) (y + j * 2 ^ (d - 1)) (z + k * 2 ^ (d - 1))) = 0
  split_ifs at h with a c
  --> a : 0 < leaf o n (2 ^ d) x y z;  h : 0 = 0
  · exact leafS B X Y Z a
  --> a : ¬0 < leaf o n (2 ^ d) x y z;  c : ¬d = 0
  --> h : ∑ i ∈ range 2, ∑ j ∈ range 2, ∑ k ∈ range 2, bad o n (d - 1) (x + i * 2 ^ (d - 1)) (y + j * 2 ^ (d - 1)) (z + k * 2 ^ (d - 1)) = 0
  rw [show 2^d=(1+1)*2^(d-1) from (mul_pow_sub_one c 2).symm] at X Y Z
  --> X : Ins (co p 0) x ((1 + 1) * 2 ^ (d - 1));  Y : Ins (co p 1) y ((1 + 1) * 2 ^ (d - 1))
  --> Z : Ins (co p 2) z ((1 + 1) * 2 ^ (d - 1))
  obtain ⟨i,a,X⟩:=spl 1 X
  --> i : ℕ;  a : i ∈ range (1 + 1);  X : Ins (co p 0) (x + i * 2 ^ (d - 1)) (2 ^ (d - 1))
  obtain ⟨j,b,Y⟩:=spl 1 Y
  --> B : ∀ (a : ℕ), Bin ‖p - PP a‖ (b✝ a)
  --> ih : ∀ m < d, ∀ {x y z : ℕ}, Ins (co p 0) x (2 ^ m) → Ins (co p 1) y (2 ^ m) → Ins (co p 2) z (2 ^ m) → bad o n m x y z = 0 → Win o n b✝
  --> j : ℕ;  b : j ∈ range (1 + 1);  Y : Ins (co p 1) (y + j * 2 ^ (d - 1)) (2 ^ (d - 1))  ⊢ Win o n b✝
  obtain ⟨k,e,Z⟩:=spl 1 Z
  --> k : ℕ;  e : k ∈ range (1 + 1);  Z : Ins (co p 2) (z + k * 2 ^ (d - 1)) (2 ^ (d - 1))
  simp only [sum_eq_zero_iff] at h
  --> h : ∀ i ∈ range 2, ∀ i_1 ∈ range 2, ∀ i_2 ∈ range 2, bad o n (d - 1) (x + i * 2 ^ (d - 1)) (y + i_1 * 2 ^ (d - 1)) (z + i_2 * 2 ^ (d - 1)) = 0
  exact ih _ (by omega) X Y Z (h i a j b k e)
lemma allS (H:Tr.Facts) {p:Space} {b:ℕ→ℕ} (B:∀ a,Bin ‖p-PP a‖ (b a)) {o n} (h:bads o n=0) (w:Win o n fun _=>16000) : Win o n b := by
  by_cases e:∀ k,Ins (co p k) 40000 ((89+1)*2048)
  --> e : ∀ (k : Fin 3), Ins (co p k) 40000 ((89 + 1) * 2048)
  · obtain ⟨i,a,X⟩:=spl 89 (e 0)
    --> i : ℕ;  a : i ∈ range (89 + 1);  X : Ins (co p 0) (40000 + i * 2048) 2048
    obtain ⟨j,b,Y⟩:=spl 89 (e 1)
    --> B : ∀ (a : ℕ), Bin ‖p - PP a‖ (b✝ a);  j : ℕ;  b : j ∈ range (89 + 1)
    --> Y : Ins (co p 1) (40000 + j * 2048) 2048  ⊢ Win o n b✝
    obtain ⟨k,c,Z⟩:=spl 89 (e 2)
    --> k : ℕ;  c : k ∈ range (89 + 1);  Z : Ins (co p 2) (40000 + k * 2048) 2048
    simp only [bads,sum_eq_zero_iff] at h
    --> h : ∀ i ∈ range 90, ∀ i_1 ∈ range 90, ∀ i_2 ∈ range 90, bad o n 11 (40000 + i * 2048) (40000 + i_1 * 2048) (40000 + i_2 * 2048) = 0
    exact badS B 11 X Y Z (h i a j b k c)
  --> e : ¬∀ (k : Fin 3), Ins (co p k) 40000 ((89 + 1) * 2048)
  obtain ⟨j,e⟩:=not_forall.1 e
  --> j : Fin 3;  e : ¬Ins (co p j) 40000 ((89 + 1) * 2048)
  obtain ⟨k,hk,w⟩:=w
  --> k : ℕ;  hk : k < n;  w : th (o + k) ≤ ∑ a ∈ range 9, GG (ty a) ((fun x => 16000) a) (o + k)
  refine ⟨k,hk,w.trans (sum_le_sum fun a ha=>?_)⟩
  --> a : ℕ;  ha : a ∈ range 9  ⊢ GG (ty a) ((fun x => 16000) a) (o + k) ≤ GG (ty a) (b a) (o + k)
  rw [mem_range] at ha
  --> ha : a < 9
  rcases (B a).2.2 with g|g
  --> g : b a = 16000
  · rw [g]
  --> g : 200 * ‖p - PP a‖ ≤ ↑(b a) + 1
  obtain ⟨u,v⟩:=(H.1 a ha).2 j j.2
  --> u : 125000 ≤ XI a ↑j;  v : XI a ↑j ≤ 137000
  have z:=(B a).1
  --> z : b a ≤ 16000
  rify at u v z
  --> u : 125000 ≤ ↑(XI a ↑j);  v : ↑(XI a ↑j) ≤ 137000;  z : ↑(b a) ≤ 16000
  have c:=coe1 ha p j
  --> c : co p j - ↑(XI a ↑j) = 1000 * (p - PP a).ofLp j
  have d:=abs_le.1 (show |(p-PP a) j|≤_ from PiLp.norm_apply_le (p-PP a) j)
  --> d : -‖p - PP a‖ ≤ (p - PP a).ofLp j ∧ (p - PP a).ofLp j ≤ ‖p - PP a‖
  refine (e ⟨?_,?_⟩).elim <;> push_cast <;> linarith [d.1,d.2]
end

-- Module Lo
def Lo.Facts : Prop :=
  (((Numerics.«nn») ≤ (Numerics.«nt»)) ∧ (((Numerics.«Ri» (0 : ℕ)) = (1000000 : ℕ)) ∧ ((Numerics.«Ri» (Numerics.«nt»)) = (80000000000000 : ℕ)))) ∧
  (∀ «i» : ℕ, «i» < (Numerics.«nt») → ((Numerics.«rd» «i») < (Numerics.«rd» («i» + (1 : ℕ))))) ∧
  (∀ «i» : ℕ, «i» < … (the rest restates the numerics in Lean)
section
open QM Numerics Finset
lemma sofe (s r) : sof s (r^2)=softCoulomb (1/√s) r := by rw [softCoulomb_eq_boys]; rfl
noncomputable def Ph (a k:ℕ) (r:ℝ) := ∑ j∈range 10,qq (ty a) j*softCoulomb (1/√(ww k+vv j)) r
noncomputable def Wl (a:ℕ) (r:ℝ) := st (om (ty a)) r/r^2+ZZ a/1000000*(1/r^2)
lemma phle {a k i r} (q:∀ j<10,0≤ qq (ty a) j) (h:0≤ r) (g:r≤ rd i) : ph a k i≤ Ph a k r := by
  refine sum_le_sum fun j hj=>mul_le_mul_of_nonneg_left ?_ (q j (mem_range.1 hj))
  --> j : ℕ;  hj : j ∈ range 10  ⊢ sot i k j ≤ softCoulomb (1 / √(ww k + vv j)) r
  rw [sot,sofe]
  --> ⊢ softCoulomb (1 / √(ww k + vv j)) (rd i) ≤ softCoulomb (1 / √(ww k + vv j)) r
  refine mul_le_mul_of_nonneg_left (intervalIntegral.integral_mono (by positivity) (Continuous.intervalIntegrable (by fun_prop) _ _) (Continuous.intervalIntegrable (by fun_prop) _ _) fun t=>?_) (by positivity)
  --> t : ℝ  ⊢ Real.exp (-t ^ 2 * rd i ^ 2) ≤ Real.exp (-t ^ 2 * r ^ 2)
  simp only [neg_mul]; /-> ⊢ Real.exp (-(t ^ 2 * rd i ^ 2)) ≤ Real.exp (-(t ^ 2 * r ^ 2)) -/ gcongr
lemma fnd {r} (h:rd 0< r) (n) (g:r≤ rd n) : ∃ i< n,rd i< r∧r≤ rd (i+1) := by
  induction n with
  --> g : r ≤ rd 0  ⊢ ∃ i < 0, rd i < r ∧ r ≤ rd (i + 1)
  | zero => linarith
  | succ n ih =>
    --> ih : r ≤ rd n → ∃ i < n, rd i < r ∧ r ≤ rd (i + 1);  g : r ≤ rd (n + 1)
    --> ⊢ ∃ i < n + 1, rd i < r ∧ r ≤ rd (i + 1)
    rcases le_or_gt r (rd n) with e|e
    --> e : r ≤ rd n
    · obtain ⟨i,a,b⟩:=ih e; /-> i : ℕ;  a : i < n;  b : rd i < r ∧ r ≤ rd (i + 1) -/ exact ⟨i,by omega,b⟩
    --> e : rd n < r
    · exact ⟨n,by omega,e,g⟩
lemma bins (H:Lo.Facts) (r:ℝ) (h:0≤ r) : ∃ b,Bin r b∧∀ a<9,Gr a b 40≤ -st (tt (ty a)) r∧∀ k<40,Gr a b k≤ Ph a k r-ZZ a/r+Wl a r := by
  obtain ⟨⟨n,e0,e1⟩,M,B,A,C,-⟩:=H
  --> n : nn ≤ nt;  e0 : Ri 0 = 1000000;  e1 : Ri nt = 80000000000000;  M : ∀ i < nt, rd i < rd (i + 1)
  --> B : ∀ i < nt, Bn i ≤ 16000 ∧ Bn i * 5000000000 ≤ Ri i ∧ Ri (i + 1) ≤ (Bn i + 1) * 5000000000
  --> A : ∀ a < 9, 0 ≤ ZZ a ∧ ZZ a ≤ 8 ∧ (∀ j < 10, 0 ≤ qq (ty a) j) ∧ Gr a 0 40 ≤ 0 ∧ Gr a 16000 40 ≤ 0 ∧ ∀ k < 40, Gr a 0 k ≤ ph a k 0 ∧ Gr a 16000 k ≤ -(ZZ a / 80)
  --> C : ∀ i < nt, ∀ a < 9, (Gr a (Bn i) 40 ≤ -if i < nn then tt (ty a) i else 0) ∧ ∀ k < 40, Gr a (Bn i) k ≤ ph a k (i + 1) + min (oz a i / rd i ^ 2) (oz a i / rd (i + 1) ^ 2)
  have r0 : rd 0=1/1000000 := by norm_num [rd,e0]
  have r1 : rd nt=80 := by norm_num [rd,e1]
  rcases le_or_gt r (rd 0) with l|l
  --> l : r ≤ rd 0
  · have z c : st c r=0 := sum_eq_zero fun i hi=>Set.indicator_of_notMem (fun k=>by linarith [k.1,rmono M i.zero_le ((mem_range.1 hi).le.trans n)]) _
    refine ⟨0,⟨by simp,by simpa,.inr (by push_cast; linarith)⟩,fun a ha=>?_⟩
    --> a : ℕ;  ha : a < 9
    --> ⊢ Gr a 0 40 ≤ -st (tt (ty a)) r ∧ ∀ k < 40, Gr a 0 k ≤ Ph a k r - ZZ a / r + Wl a r
    obtain ⟨Z,_,q,t,_,g⟩:=A a ha
    --> Z : 0 ≤ ZZ a;  left✝¹ : ZZ a ≤ 8;  q : ∀ j < 10, 0 ≤ qq (ty a) j;  t : Gr a 0 40 ≤ 0
    --> left✝ : Gr a 16000 40 ≤ 0;  g : ∀ k < 40, Gr a 0 k ≤ ph a k 0 ∧ Gr a 16000 k ≤ -(ZZ a / 80)
    simp only [Wl,z,zero_div,neg_zero]
    --> ⊢ Gr a 0 40 ≤ 0 ∧ ∀ k < 40, Gr a 0 k ≤ Ph a k r - ZZ a / r + (0 + ZZ a / 1000000 * (1 / r ^ 2))
    refine ⟨t,fun k hk=>?_⟩
    --> k : ℕ;  hk : k < 40
    have : ZZ a/r≤ ZZ a/1000000*(1/r^2) := by
      rcases h.eq_or_lt with rfl|p
      --> h : 0 ≤ 0;  l : 0 ≤ rd 0;  z : ∀ (c : ℕ → ℝ), st c 0 = 0  ⊢ ZZ a / 0 ≤ ZZ a / 1000000 * (1 / 0 ^ 2)
      · simp
      --> p : 0 < r
      field_simp; /-> ⊢ ZZ a * r * 1000000 ≤ ZZ a -/ nlinarith
    linarith [(g k hk).1,phle (k:=k) q h l]
  --> l : rd 0 < r
  rcases lt_or_ge (rd nt) r with u|u
  --> u : rd nt < r
  · have z c : st c r=0 := sum_eq_zero fun i hi=>Set.indicator_of_notMem (fun k=>by linarith [k.2,rmono M (show i+1≤ nt from (mem_range.1 hi).trans_le n) le_rfl]) _
    refine ⟨16000,⟨le_rfl,by push_cast; linarith,.inl rfl⟩,fun a ha=>?_⟩
    --> a : ℕ;  ha : a < 9
    --> ⊢ Gr a 16000 40 ≤ -st (tt (ty a)) r ∧ ∀ k < 40, Gr a 16000 k ≤ Ph a k r - ZZ a / r + Wl a r
    obtain ⟨Z,_,q,_,t,g⟩:=A a ha
    --> Z : 0 ≤ ZZ a;  left✝¹ : ZZ a ≤ 8;  q : ∀ j < 10, 0 ≤ qq (ty a) j;  left✝ : Gr a 0 40 ≤ 0
    --> t : Gr a 16000 40 ≤ 0;  g : ∀ k < 40, Gr a 0 k ≤ ph a k 0 ∧ Gr a 16000 k ≤ -(ZZ a / 80)
    simp only [Wl,z,zero_div,neg_zero]
    --> ⊢ Gr a 16000 40 ≤ 0 ∧ ∀ k < 40, Gr a 16000 k ≤ Ph a k r - ZZ a / r + (0 + ZZ a / 1000000 * (1 / r ^ 2))
    refine ⟨t,fun k hk=>?_⟩
    --> k : ℕ;  hk : k < 40
    have : ZZ a/r≤ ZZ a/80 := by gcongr; /-> ⊢ 80 ≤ r -/ linarith
    have : 0≤ ZZ a/1000000*(1/r^2) := by positivity
    have : 0≤ Ph a k r := sum_nonneg fun j hj=>mul_nonneg (q j (mem_range.1 hj)) (softCoulomb_nonneg (by positivity) _)
    linarith [(g k hk).2]
  --> u : r ≤ rd nt
  obtain ⟨i,hi,x,y⟩:=fnd l _ u
  --> i : ℕ;  hi : i < nt;  x : rd i < r;  y : r ≤ rd (i + 1)
  have p : 0< rd i := by linarith [rmono M i.zero_le hi.le]
  have p':=p.trans x
  --> p' : 0 < r
  obtain ⟨b0,b1,b2⟩:=B i hi
  --> b0 : Bn i ≤ 16000;  b1 : Bn i * 5000000000 ≤ Ri i;  b2 : Ri (i + 1) ≤ (Bn i + 1) * 5000000000
  rify at b1 b2
  --> b1 : ↑(Bn i) * 5000000000 ≤ ↑(Ri i);  b2 : ↑(Ri (i + 1)) ≤ (↑(Bn i) + 1) * 5000000000
  refine ⟨Bn i,⟨b0,by unfold rd at x; linarith,.inr (by unfold rd at y; linarith)⟩,fun a ha=>?_⟩
  --> a : ℕ;  ha : a < 9
  --> ⊢ Gr a (Bn i) 40 ≤ -st (tt (ty a)) r ∧ ∀ k < 40, Gr a (Bn i) k ≤ Ph a k r - ZZ a / r + Wl a r
  obtain ⟨Z,_,q,_⟩:=A a ha
  --> Z : 0 ≤ ZZ a;  left✝ : ZZ a ≤ 8;  q : ∀ j < 10, 0 ≤ qq (ty a) j
  --> right✝ : Gr a 0 40 ≤ 0 ∧ Gr a 16000 40 ≤ 0 ∧ ∀ k < 40, Gr a 0 k ≤ ph a k 0 ∧ Gr a 16000 k ≤ -(ZZ a / 80)
  simp only [Wl,stv M n hi ⟨x,y⟩]
  --> ⊢ (Gr a (Bn i) 40 ≤ -if i < nn then tt (ty a) i else 0) ∧ ∀ k < 40, Gr a (Bn i) k ≤ Ph a k r - ZZ a / r + ((if i < nn then om (ty a) i else 0) / r ^ 2 + ZZ a / 1000000 * (1 / r ^ 2))
  refine ⟨(C i hi a ha).1,fun k hk=>?_⟩
  --> k : ℕ;  hk : k < 40
  have : 0≤ ZZ a/1000000*(1/r^2) := by positivity
  have : min (oz a i/rd i^2) (oz a i/rd (i+1)^2)≤ oz a i/r^2 := by
    rcases le_total 0 (oz a i) with s|s
    --> s : 0 ≤ oz a i
    · exact min_le_of_right_le (by gcongr)
    --> s : oz a i ≤ 0
    · exact min_le_of_left_le (mul_le_mul_of_nonpos_left (show (r^2)⁻¹≤(rd i^2)⁻¹ by gcongr) s)
  have : ZZ a/r≤ ZZ a*rd (i+1)/r^2 := by field_simp; /-> ⊢ ZZ a * r ≤ ZZ a * rd (i + 1) -/ nlinarith
  have : oz a i/r^2=(if i< nn then om (ty a) i else 0)/r^2-ZZ a*rd (i+1)/r^2 := sub_div _ _ _
  linarith [(C i hi a ha).2 k hk,phle (k:=k) q h y]
noncomputable def VV (p:Space) := -∑ a∈range 9,Wl a ‖p-PP a‖
lemma pw (H:Lo.Facts) (T:Tr.Facts) (p:Space) : ∑ a∈range 9,st (tt (ty a)) ‖p-PP a‖≤0.9998∧∃ k,0< ww k∧ee+1/√(2*Real.pi*ww k)+VV p≤∑ a∈range 9,Ph a k ‖p-PP a‖-∑ a∈range 9,ZZ a/‖p-PP a‖ := by
  choose b B G using fun a=>bins H ‖p-PP a‖ (norm_nonneg _)
  --> b : ℕ → ℕ;  B : ∀ (a : ℕ), Bin ‖p - PP a‖ (b a)
  --> G : ∀ (a a_1 : ℕ), a_1 < 9 → Gr a_1 (b a) 40 ≤ -st (tt (ty a_1)) ‖p - PP a‖ ∧ ∀ k < 40, Gr a_1 (b a) k ≤ Ph a_1 k ‖p - PP a‖ - ZZ a_1 / ‖p - PP a‖ + Wl a_1 ‖p - PP a‖
  obtain ⟨-,-,-,-,-,W,-,⟨t,u,v⟩,x,y,-⟩:=H
  --> W : ∀ k < 40, 0 < ww k ∧ ee + 1 / √(2 * Real.pi * ww k) ≤ ↑(th k) / 100000 - 1800
  --> t : 179900020 ≤ th 40;  u : th 39 ≤ ∑ a ∈ range 9, GG (ty a) 16000 39
  --> v : th 40 ≤ ∑ a ∈ range 9, GG (ty a) 16000 40;  x : bads 40 1 = 0;  y : bads 0 40 = 0
  have E k : ∑ a∈range 9,Gr a (b a) k=(∑ a∈range 9,(GG (ty a) (b a) k:ℝ))/100000-1800 := by norm_num [Gr,sum_div]
  constructor
  --> ⊢ ∑ a ∈ range 9, st (tt (ty a)) ‖p - PP a‖ ≤ 0.9998
  · obtain ⟨k,hk,w⟩:=allS T B x ⟨0,by simp,v⟩
    --> k : ℕ;  hk : k < 1;  w : th (40 + k) ≤ ∑ a ∈ range 9, GG (ty a) (b a) (40 + k)
    obtain rfl : k=0 := by omega
    have:=sum_le_sum fun a ha=>(G a a (mem_range.1 ha)).1
    --> this : ∑ i ∈ range 9, Gr i (b i) 40 ≤ ∑ i ∈ range 9, -st (tt (ty i)) ‖p - PP i‖
    rw [E,sum_neg_distrib] at this
    --> this : (∑ a ∈ range 9, ↑(GG (ty a) (b a) 40)) / 100000 - 1800 ≤ -∑ x ∈ range 9, st (tt (ty x)) ‖p - PP x‖
    rw [add_zero] at w
    --> w : th 40 ≤ ∑ a ∈ range 9, GG (ty a) (b a) 40
    rify at w t; /-> w : ↑(th 40) ≤ ∑ x ∈ range 9, ↑(GG (ty x) (b x) 40);  t : 179900020 ≤ ↑(th 40) -/ linarith
  --> ⊢ ∃ k, 0 < ww k ∧ ee + 1 / √(2 * Real.pi * ww k) + VV p ≤ ∑ a ∈ range 9, Ph a k ‖p - PP a‖ - ∑ a ∈ range 9, ZZ a / ‖p - PP a‖
  · obtain ⟨k,hk,w⟩:=allS T B y ⟨39,by simp,u⟩
    --> k : ℕ;  hk : k < 40;  w : th (0 + k) ≤ ∑ a ∈ range 9, GG (ty a) (b a) (0 + k)
    have:=sum_le_sum fun a ha=>(G a a (mem_range.1 ha)).2 k hk
    --> this : ∑ i ∈ range 9, Gr i (b i) k ≤ ∑ i ∈ range 9, (Ph i k ‖p - PP i‖ - ZZ i / ‖p - PP i‖ + Wl i ‖p - PP i‖)
    rw [E,sum_add_distrib,sum_sub_distrib] at this
    --> this : (∑ a ∈ range 9, ↑(GG (ty a) (b a) k)) / 100000 - 1800 ≤ ∑ x ∈ range 9, Ph x k ‖p - PP x‖ - ∑ x ∈ range 9, ZZ x / ‖p - PP x‖ + ∑ x ∈ range 9, Wl x ‖p - PP x‖
    rw [zero_add] at w
    --> w : th k ≤ ∑ a ∈ range 9, GG (ty a) (b a) k
    rify at w
    --> w : ↑(th k) ≤ ∑ x ∈ range 9, ↑(GG (ty x) (b x) k)
    exact ⟨k,(W k hk).1,by unfold VV; /-> ⊢ ee + 1 / √(2 * Real.pi * ww k) + -∑ a ∈ range 9, Wl a ‖p - PP a‖ ≤ … -/ linarith [(W k hk).2]⟩
lemma VW (R:Ra.Facts) : Weight VV := Weight.neg (Weight.sum _ fun a _=>Weight.add (vR R _ _).weight (by fun_prop))
lemma oneB (R:Ra.Facts) (H:Lo.Facts) (T:Tr.Facts) {u} (h:Test u) : 0≤ form₁ VV u u+∑ a∈range 9,∑ l∈range 3,∑ m∈Icc (-l:ℤ) l,∑ k∈range 4,(∫ x,orb (ff (ty a) l k) (PP a) l m x*u x)^2 := by
  let f a x := st (tt (ty a)) ‖x-PP a‖*(gradSq u x/2)+ -(st (om (ty a)) ‖x-PP a‖/‖x-PP a‖^2)*u x^2
  let g a x := ZZ a/1000000*(4*gradSq u x-1/‖x-PP a‖^2*u x^2)
  have I a : Integrable (f a) := (((wR R _ _).mul_slow (Rapid.slow (by fun_prop))).add ((vR R _ _).neg.mul_slow (Rapid.slow (by fun_prop)))).integrable
  have J a : Integrable (g a) := by unfold g; /-> ⊢ Integrable (fun x => ZZ a / 1000000 * (4 * gradSq u x - 1 / ‖x - PP a‖ ^ 2 * u x ^ 2)) volume -/ fun_prop
  have K a : Integrable fun x=>f a x+g a x := (I a).add (J a)
  have w:=VW R
  --> w : Weight VV
  have : ∑ a∈range 9,∫ x,f a x+g a x≤ form₁ VV u u := by
    rw [←integral_finsetSum _ fun a _=>K a]
    --> ⊢ ∫ (a : Space), ∑ i ∈ range 9, (f i a + g i a) ≤ form₁ VV u u
    refine integral_mono (integrable_finsetSum _ fun a _=>K a) (by fun_prop) fun x=>?_
    --> x : Space
    --> ⊢ ∑ i ∈ range 9, (f i x + g i x) ≤ ∑ k, pd (unit k) u x * pd (unit k) u x / 2 + VV x * (u x * u x)
    have p : 0≤ gradSq u x := by unfold gradSq; /-> ⊢ 0 ≤ ∑ k, pd (unit k) u x ^ 2 -/ positivity
    have q:=mul_le_mul_of_nonneg_right (pw H T x).1 p
    --> q : (∑ a ∈ range 9, st (tt (ty a)) ‖x - PP a‖) * gradSq u x ≤ 0.9998 * gradSq u x
    have z : (∑ a∈range 9,ZZ a)*gradSq u x=23*gradSq u x := by congr 1; /-> ⊢ ∑ a ∈ range 9, ZZ a = 23 -/ norm_num [sum_range_succ,ZZ]
    simp only [←sum_div]
    --> ⊢ ∑ i ∈ range 9, (f i x + g i x) ≤ (∑ i, pd (unit i) u x * pd (unit i) u x) / 2 + VV x * (u x * u x)
    rw [show (∑ i,pd (unit i) u x*pd (unit i) u x)=gradSq u x by simp [gradSq,sq]]
    --> ⊢ ∑ i ∈ range 9, (f i x + g i x) ≤ gradSq u x / 2 + VV x * (u x * u x)
    simp only [f,g,VV,Wl,sum_range_succ,sum_range_zero] at q z ⊢
    --> q : (0 + st (tt (ty 0)) ‖x - PP 0‖ + st (tt (ty 1)) ‖x - PP 1‖ + st (tt (ty 2)) ‖x - PP 2‖ + st (tt (ty 3)) ‖x - PP 3‖ + st (tt (ty 4)) ‖x - PP 4‖ + st (tt (ty 5)) ‖x - PP 5‖ + st (tt (ty 6)) ‖x - PP 6‖ + st (tt (ty 7)) ‖x - PP 7‖ + st (tt (ty 8)) ‖x - PP 8‖) * gradSq u x ≤ 0.9998 * gradSq u x
    --> z : (0 + ZZ 0 + ZZ 1 + ZZ 2 + ZZ 3 + ZZ 4 + ZZ 5 + ZZ 6 + ZZ 7 + ZZ 8) * gradSq u x = 23 * gradSq u x
    --> ⊢ (long)
    linarith
  refine le_trans ?_ (add_le_add this le_rfl)
  --> ⊢ 0 ≤ (∑ a ∈ range 9, ∫ (x : Space), f a x + g a x) + …
  rw [←sum_add_distrib]
  --> ⊢ 0 ≤ ∑ x ∈ range 9, ((∫ (x_1 : Space), f x x_1 + g x x_1) + ∑ l ∈ range 3, ∑ m ∈ Icc (-↑l) ↑l, ∑ k ∈ range 4, (∫ (x_1 : Space), orb (ff (ty x) l k) (PP x) l m x_1 * u x_1) ^ 2)
  refine sum_nonneg fun a ha=>?_
  --> a : ℕ;  ha : a ∈ range 9
  --> ⊢ 0 ≤ (∫ (x : Space), f a x + g a x) + ∑ l ∈ range 3, ∑ m ∈ Icc (-↑l) ↑l, ∑ k ∈ range 4, (∫ (x : Space), orb (ff (ty a) l k) (PP a) l m x * u x) ^ 2
  rw [mem_range] at ha
  --> ha : a < 9
  refine (atomB R (T.1 a ha).1 (PP a) h).trans (add_le_add ?_ le_rfl)
  --> ⊢ ∫ (x : Space), st (tt (ty a)) ‖x - PP a‖ * (gradSq u x / 2) + -(st (om (ty a)) ‖x - PP a‖ / ‖x - PP a‖ ^ 2) * u x ^ 2 ≤ ∫ (x : Space), f a x + g a x
  rw [integral_add (I a) (J a)]
  --> ⊢ … ≤ (∫ (a_1 : Space), f a a_1) + ∫ (a_1 : Space), g a a_1
  refine le_add_of_nonneg_right ?_
  --> ⊢ 0 ≤ ∫ (a_1 : Space), g a a_1
  unfold g
  --> ⊢ 0 ≤ ∫ (a_1 : Space), ZZ a / 1000000 * (4 * gradSq u a_1 - 1 / ‖a_1 - PP a‖ ^ 2 * u a_1 ^ 2)
  rw [integral_const_mul,integral_sub (by fun_prop) (by fun_prop),integral_const_mul]
  --> ⊢ 0 ≤ ZZ a / 1000000 * ((4 * ∫ (a : Space), gradSq u a) - ∫ (a_1 : Space), 1 / ‖a_1 - PP a‖ ^ 2 * u a_1 ^ 2)
  exact mul_nonneg (div_nonneg (H.2.2.2.1 a ha).1 (by norm_num)) (sub_nonneg.2 (hardy h _))
lemma potB (H:Lo.Facts) (T:Tr.Facts) (x:Config 22) (d:∀ i j,i≠j→ x i≠x j) : ∑ i,VV (x i)+(22*ee-EJ/2+EN)≤(molecule 22 11 nuclei).potential x := by
  choose k w K using fun i=>(pw H T (x i)).2
  --> k : Fin 22 → ℕ;  w : ∀ (i : Fin 22), 0 < ww (k i)
  --> K : ∀ (i : Fin 22), ee + 1 / √(2 * Real.pi * ww (k i)) + VV (x i) ≤ ∑ a ∈ range 9, Ph a (k i) ‖x i - PP a‖ - ∑ a ∈ range 9, ZZ a / ‖x i - PP a‖
  have O:=onsager_clouds x w (range 9×ˢrange 10) (fun a=>qq (ty a.1) a.2) (fun a=>PP a.1) (v:=fun a=>vv a.2) (fun a h=>H.2.2.2.2.2.2.1 _ (mem_range.1 (mem_product.1 h).2))
  --> O : ∑ i, (∑ a ∈ range 9 ×ˢ range 10, qq (ty a.1) a.2 * softCoulomb (1 / √(ww (k i) + vv a.2)) ‖x i - PP a.1‖ - 1 / √(2 * Real.pi * ww (k i))) - (∑ a ∈ range 9 ×ˢ range 10, ∑ b ∈ range 9 ×ˢ range 10, qq (ty a.1) a.2 * softCoulomb (1 / √(vv a.2 + vv b.2)) ‖PP a.1 - PP b.1‖ * qq (ty b.1) b.2) / 2 ≤ ∑ i, ∑ j < i, softCoulomb (1 / √(ww (k i) + ww (k j))) ‖x i - x j‖
  have O:=O.trans (sum_le_sum fun i _=>sum_le_sum fun j h=>softCoulomb_le _ (norm_pos_iff.2 (sub_ne_zero.2 (d i j (mem_Iio.1 h).ne'))))
  --> O : … ≤ ∑ i, ∑ i_1 < i, 1 / ‖x i - x i_1‖
  have e a b : ∑ k∈range 3,(XX a k-XX b k)^2=‖PP a-PP b‖^2 := by simp [EuclideanSpace.real_norm_sq_eq,sum_range_succ,Fin.sum_univ_three,PP]
  have S:=sum_le_sum (s:=univ) fun i _=>K i
  --> S : ∑ i, (ee + 1 / √(2 * Real.pi * ww (k i)) + VV (x i)) ≤ ∑ i, (∑ a ∈ range 9, Ph a (k i) ‖x i - PP a‖ - ∑ a ∈ range 9, ZZ a / ‖x i - PP a‖)
  simp only [molecule,coulomb,nsum,nrep,EJ,e,sofe,Ph,sum_product,sum_sub_distrib,sum_add_distrib,sum_const,card_univ,Fintype.card_fin,nsmul_eq_mul,Nat.cast_ofNat] at O S ⊢
  --> O : ∑ x_1, ∑ x_2 ∈ range 9, ∑ x_3 ∈ range 10, qq (ty x_2) x_3 * softCoulomb (1 / √(ww (k x_1) + vv x_3)) ‖x x_1 - PP x_2‖ - ∑ x, 1 / √(2 * Real.pi * ww (k x)) - (∑ x ∈ range 9, ∑ x_1 ∈ range 10, ∑ x_2 ∈ range 9, ∑ x_3 ∈ range 10, qq (ty x) x_1 * softCoulomb (1 / √(vv x_1 + vv x_3)) ‖PP x - PP x_2‖ * qq (ty x_2) x_3) / 2 ≤ ∑ i, ∑ i_1 < i, 1 / ‖x i - x i_1‖
  --> S : 22 * ee + ∑ x, 1 / √(2 * Real.pi * ww (k x)) + ∑ x_1, VV (x x_1) ≤ ∑ x_1, ∑ a ∈ range 9, ∑ j ∈ range 10, qq (ty a) j * softCoulomb (1 / √(ww (k x_1) + vv j)) ‖x x_1 - PP a‖ - ∑ x_1, ∑ a ∈ range 9, ZZ a / ‖x x_1 - PP a‖
  --> ⊢ ∑ i, VV (x i) + (22 * ee - (∑ x ∈ range 9, ∑ x_1 ∈ range 10, ∑ x_2 ∈ range 9, ∑ x_3 ∈ range 10, qq (ty x) x_1 * softCoulomb (1 / √(vv x_1 + vv x_3)) ‖PP x - PP x_2‖ * qq (ty x_2) x_3) / 2 + EN) ≤ ∑ x_1, ∑ j < x_1, 1 / ‖x x_1 - x j‖ - ∑ x_1, ∑ a ∈ range 9, ZZ a / ‖x x_1 - PP a‖ + EN
  linarith
lemma lower (R:Ra.Facts) (H:Lo.Facts) (T:Tr.Facts) : EL≤ quantity := by
  have reg:=regular_molecule 22 11 nuclei
  --> reg : Regular (molecule 22 11 nuclei)
  refine reg.le_groundEnergy_iff_states.2 fun ψ ⟨a,b,P,N⟩=>?_
  --> ψ : (Fin 22 → Space) → ℝ;  x✝ : (molecule 22 11 nuclei).IsState ψ;  a : ContDiff ℝ (↑⊤) ψ
  --> b : HasCompactSupport ψ;  P : (molecule 22 11 nuclei).Allowed ψ
  --> N : ∫ (x : Fin 22 → Space), ψ x ^ 2 = 1  ⊢ EL ≤ (molecule 22 11 nuclei).energy ψ
  have h : Test ψ := ⟨a,b⟩
  have w:=VW R
  --> w : Weight VV
  have w':=reg.weight
  --> w' : Weight (molecule 22 11 nuclei).potential
  have F s := filling_squares (e:=0) (t:=range 9×ˢ(range 3).sigma fun l=>Icc (-l:ℤ) l×ˢrange 4) (w:=fun _=>1) (f:=fun a=>orb (ff (ty a.1) a.2.1 a.2.2.2) (PP a.1) a.2.1 a.2.2.1) s (by norm_num : 11≤22) P h w (fun _ _=>orbR R _ _ _ _) (fun _ _=>zero_le_one) (fun u h=>by simpa only [sum_product,sum_sigma,one_mul,zero_mul] using oneB R H T h)
  --> F : ∀ (s : ℕ), (↑(spinCount 22 11 s) * 0 - ∑ a ∈ range 9 ×ˢ (range 3).sigma fun l => Icc (-↑l) ↑l ×ˢ range 4, 1 * ∫ (y : Space), orb (ff (ty a.1) a.2.fst a.2.snd.2) (PP a.1) a.2.fst a.2.snd.1 y ^ 2) * ∫ (x : Config 22), ψ x ^ 2 ≤ ∑ i with spin 11 i = s, ((∫ (x : Config 22), gradSqOf i ψ x) / 2 + ∫ (x : Config 22), VV (x i) * ψ x ^ 2)
  have A:=add_spins (F 0) (F 1)
  simp only [N,sum_product,sum_sigma,one_mul,mul_one,mul_zero,sum_add_distrib] at A
  --> A : (0 - ∑ x ∈ range 9, ∑ x_1 ∈ range 3, ∑ x_2 ∈ Icc (-↑x_1) ↑x_1, ∑ x_3 ∈ range 4, ∫ (y : Space), orb (ff (ty x) x_1 x_3) (PP x) x_1 x_2 y ^ 2) + (0 - ∑ x ∈ range 9, ∑ x_1 ∈ range 3, ∑ x_2 ∈ Icc (-↑x_1) ↑x_1, ∑ x_3 ∈ range 4, ∫ (y : Space), orb (ff (ty x) x_1 x_3) (PP x) x_1 x_2 y ^ 2) ≤ ∑ x, (∫ (x_1 : Config 22), gradSqOf x ψ x_1) / 2 + ∑ x, ∫ (x_1 : Config 22), VV (x_1 x) * ψ x_1 ^ 2
  have B : ∑ a∈range 9,∑ l∈range 3,∑ m∈Icc (-l:ℤ) l,∑ k∈range 4,∫ x,orb (ff (ty a) l k) (PP a) l m x^2≤ ET := by
    refine sum_le_sum fun a _=>sum_le_sum fun l _=>(sum_le_sum fun m hm=>sum_le_sum fun k _=>orbN R _ _ hm).trans ?_
    --> a : ℕ;  x✝¹ : a ∈ range 9;  l : ℕ;  x✝ : l ∈ range 3
    --> ⊢ ∑ i ∈ Icc (-↑l) ↑l, ∑ i ∈ range 4, ∑ i_1 ∈ range nn, ff (ty a) l i i_1 ^ 2 / rd i_1 ^ 2 * hh i_1 ≤ (2 * ↑l + 1) * ∑ k ∈ range 4, ∑ i ∈ range nn, ff (ty a) l k i ^ 2 / rd i ^ 2 * hh i
    rw [sum_const,show #(Icc (-l:ℤ) l)=2*l+1 by simp; omega]; /-> ⊢ (2 * l + 1) • … ≤ … -/ simp
  have D : ∀ᵐ x:Config 22,∀ i j,i≠j→ x i≠x j := by
    simp only [ae_all_iff]
    --> ⊢ ∀ (i i_1 : Fin 22), i ≠ i_1 → ∀ᵐ (a : Config 22), a i ≠ a i_1
    intro i j e
    --> i j : Fin 22;  e : i ≠ j  ⊢ ∀ᵐ (a : Config 22), a i ≠ a j
    filter_upwards [ae_line_misses (Slice.relative e 0).get (fun y=>⟨_,(Slice.relative e 0).get_embed y⟩) 0 0] with x h
    --> x : Config 22;  h : ∀ (t : ℝ), (Slice.relative e 0).get (x + t • 0) ≠ 0  ⊢ x i ≠ x j
    simpa [Slice.relative,Slice.one,sub_eq_zero] using h 0
  have I (i:Fin 22) : Integrable fun x=>VV (x i)*ψ x^2 := by fun_prop
  have C : ∫ x,(∑ i,gradSqOf i ψ x/2+(∑ i,VV (x i)*ψ x^2+(22*ee-EJ/2+EN)*ψ x^2))≤(molecule 22 11 nuclei).energy ψ := by
    refine integral_mono_ae (by fun_prop) (by fun_prop) (D.mono fun x d=>add_le_add (by simp [kinetic_eq,molecule]) ?_)
    --> x : Config 22;  d : ∀ (i j : Fin 22), i ≠ j → x i ≠ x j
    --> ⊢ ∑ i, VV (x i) * ψ x ^ 2 + (22 * ee - EJ / 2 + EN) * ψ x ^ 2 ≤ (molecule 22 11 nuclei).potential x * ψ x ^ 2
    rw [←sum_mul,←add_mul]
    --> ⊢ (∑ i, VV (x i) + (22 * ee - EJ / 2 + EN)) * ψ x ^ 2 ≤ (molecule 22 11 nuclei).potential x * ψ x ^ 2
    exact mul_le_mul_of_nonneg_right (potB H T x d) (sq_nonneg _)
  rw [integral_add (by fun_prop) (by fun_prop),integral_add (by fun_prop) (by fun_prop),integral_finsetSum _ (fun _ _=>by fun_prop),integral_finsetSum _ (fun i _=>I i),integral_const_mul,N] at C
  --> C : (∑ i, ∫ (a : Config 22), gradSqOf i ψ a / 2) + ((∑ i, ∫ (a : Fin 22 → Space), VV (a i) * ψ a ^ 2) + (22 * ee - EJ / 2 + EN) * 1) ≤ (molecule 22 11 nuclei).energy ψ
  simp only [integral_div] at C
  --> C : ∑ x, (∫ (a : Config 22), gradSqOf x ψ a) / 2 + … ≤ (molecule 22 11 nuclei).energy ψ
  unfold EL; /-> ⊢ 22 * ee - 2 * ET - EJ / 2 + EN ≤ (molecule 22 11 nuclei).energy ψ -/ linarith
end

-- Module Main
def Main.Facts : Prop :=
  ((-(136.7629 : ℝ)) < (Numerics.«EL»)) ∧
  ((Numerics.«EU») < (-(110.1854 : ℝ))) ∧
  True
theorem Facts.Up (h : _root_.Facts) : Up.Facts :=
  ⟨h.1, h.2.1, trivial⟩
theorem Facts.Ra (h : _root_.Facts) : Ra.Facts :=
  ⟨h.2.2.1, h.2.2.2.1, h.2.2.2.2.1, trivial⟩
theorem Facts.Tr (h : _root_.Facts) : Tr.Facts :=
  ⟨h.2.2.2.2.2.1, trivial⟩
theorem Facts.Lo (h : _root_.Facts) : Lo.Facts := …  -- left out, as it's much like another proof
theorem Facts.Main (h : _root_.Facts) : Main.Facts :=
  ⟨h.2.2.2.2.2.2.2.2.2.2.2.2.2.2.2.2.1, h.2.2.2.2.2.2.2.2.2.2.2.2.2.2.2.2.2.1, trivial⟩
section
theorem main : Facts → Claim (-136.7629) ∧ ¬Claim (-110.1854) := fun h => by
  --> ⊢ Claim (-136.7629) ∧ ¬Claim (-110.1854)
  have a:=lower h.Ra h.Lo h.Tr
  --> a : Numerics.EL ≤ quantity
  have b:=upper h.Up
  --> b : quantity ≤ Numerics.EU
  obtain ⟨c,d,-⟩:=h.Main
  --> c : -136.7629 < Numerics.EL;  d : Numerics.EU < -110.1854
  unfold Claim
  --> ⊢ -136.7629 ≤ quantity ∧ ¬-110.1854 ≤ quantity
  constructor <;> linarith
end
```
